# Response to a local potential of BeH₂: bounds proved in Lean

## Problem

I want rigorous lower and upper bounds on the static response of beryllium hydride (BeH₂) to a weak Gaussian potential, in inverse hartree. It is 2 Σₙ ⟨n|V|0⟩² / (Eₙ − E₀), where V is the sum over the electrons of exp(−0.1 r²), and r is the distance in bohr from the nucleus at (0, 0, -2.507). The sum runs over all the excited states and the continuum. The Hamiltonian is the nonrelativistic Coulomb one, with fixed point nuclei. The Lean file below gives their positions in bohr.

## Result

The exact value is between 0 and 2.44521.

## The claim in Lean 4

```lean
import Mathlib

open MeasureTheory

abbrev Space := EuclideanSpace ℝ (Fin 3)

/-- `N` quantum particles: their masses, their potential energy, and a condition on their wave function. -/
structure Particles (N : ℕ) where
  mass : Fin N → ℝ
  potential : (Fin N → Space) → ℝ
  Allowed : ((Fin N → Space) → ℝ) → Prop

def Particles.IsState {N : ℕ} (S : Particles N) (ψ : (Fin N → Space) → ℝ) : Prop :=
  ContDiff ℝ (⊤ : ℕ∞) ψ ∧ HasCompactSupport ψ ∧ S.Allowed ψ ∧ ∫ x, ψ x ^ 2 = 1

noncomputable def kinetic {N : ℕ} (mass : Fin N → ℝ) (ψ : (Fin N → Space) → ℝ)
    (x : Fin N → Space) : ℝ :=
  ∑ i, ∑ k, fderiv ℝ ψ x (Pi.single i (EuclideanSpace.single k 1)) ^ 2 / (2 * mass i)

noncomputable def Particles.energy {N : ℕ} (S : Particles N) (ψ : (Fin N → Space) → ℝ) : ℝ :=
  ∫ x, (kinetic S.mass ψ x + S.potential x * ψ x ^ 2)

noncomputable def Particles.groundEnergy {N : ℕ} (S : Particles N) : ℝ :=
  sInf (S.energy '' {ψ | S.IsState ψ})

/-- The Pauli principle for electrons, of which the first `up` have spin up and the rest spin down. -/
def Pauli {N : ℕ} (up : ℕ) (ψ : (Fin N → Space) → ℝ) : Prop :=
  ∀ i j : Fin N, i ≠ j → (i.val < up ↔ j.val < up) → ∀ x, ψ (x ∘ Equiv.swap i j) = -ψ x

/-- The Coulomb energy of electrons at `x`, among nuclei given as (charge, position). -/
noncomputable def coulomb {N : ℕ} (nuclei : List (ℝ × Space)) (x : Fin N → Space) : ℝ :=
  ∑ i, ((∑ j ∈ Finset.Iio i, 1 / ‖x i - x j‖) - (nuclei.map fun n => n.1 / ‖x i - n.2‖).sum)

/-- The Coulomb repulsion of the nuclei, with each pair counted once. -/
noncomputable def nuclearRepulsion : List (ℝ × Space) → ℝ
  | [] => 0
  | n :: rest => (rest.map fun m => n.1 * m.1 / ‖n.2 - m.2‖).sum + nuclearRepulsion rest

/-- `N` electrons, `up` of them with spin up, among fixed nuclei. -/
noncomputable def molecule (N up : ℕ) (nuclei : List (ℝ × Space)) : Particles N where
  mass _ := 1
  potential x := coulomb nuclei x + nuclearRepulsion nuclei
  Allowed := Pauli up

/-- The same particles, with a further condition on their wave function. -/
def Particles.restrict {N : ℕ} (S : Particles N) (P : ((Fin N → Space) → ℝ) → Prop) : Particles N :=
  { S with Allowed := fun ψ => S.Allowed ψ ∧ P ψ }

/-- The same particles, with `V` added to their potential energy. -/
def Particles.perturb {N : ℕ} (S : Particles N) (V : (Fin N → Space) → ℝ) : Particles N :=
  { S with potential := fun x => S.potential x + V x }

/-- The energy levels, by the min-max principle. They are counted from 0, with multiplicity. -/
noncomputable def Particles.level {N : ℕ} (S : Particles N) (k : ℕ) : ℝ :=
  sInf {E | ∃ ψ : Fin (k + 1) → (Fin N → Space) → ℝ, ∀ c : Fin (k + 1) → ℝ, ∑ a, c a ^ 2 = 1 →
    S.IsState (∑ a, c a • ψ a) ∧ S.energy (∑ a, c a • ψ a) ≤ E}

noncomputable def mean {N : ℕ} (f ψ : (Fin N → Space) → ℝ) : ℝ :=
  ∫ x, f x * ψ x ^ 2

/-- The value of `A` in the ground state, or its least value if there are several: the lower limit of
`A ψ` as the energy of `ψ` tends to the lowest. -/
noncomputable def Particles.groundValue {N : ℕ} (S : Particles N) (A : ((Fin N → Space) → ℝ) → ℝ) : ℝ :=
  sSup {a | ∃ ε > 0, ∀ ψ, S.IsState ψ → S.energy ψ ≤ S.groundEnergy + ε → a ≤ A ψ}

/-- The squared overlap of `g` with the ground state. -/
noncomputable def Particles.groundWeight {N : ℕ} (S : Particles N) (g : (Fin N → Space) → ℝ) : ℝ :=
  S.groundValue fun ψ => (∫ x, g x * ψ x) ^ 2

/-- The sum of `⟨n|f|0⟩² / (Eₙ - E₀ + s)` over the excited states and the continuum, by its variational
principle, for a unique ground state and positive denominators. -/
noncomputable def Particles.sumOverStates {N : ℕ} (S : Particles N) (f : (Fin N → Space) → ℝ)
    (s : ℝ) : ℝ :=
  sSup ((fun φ => S.groundWeight (f * φ) / (S.energy φ - S.groundEnergy + s)) ''
    {φ | S.IsState φ ∧ S.groundWeight φ = 0})

noncomputable def nuclei : List (ℝ × Space) :=
  [(1, !₂[0, 0, -2.507]), (4, !₂[0, 0, 0]), (1, !₂[0, 0, 2.507])]

noncomputable def probe (x : Fin 6 → Space) : ℝ :=
  ∑ i, Real.exp (-0.1 * ‖x i - !₂[0, 0, -2.507]‖ ^ 2)

noncomputable def quantity : ℝ :=
  2 * (molecule 6 3 nuclei).sumOverStates probe 0

def Claim (bound : ℝ) : Prop :=
  bound ≤ quantity
```

## Numerical facts

These assertions were checked in ball arithmetic. The proof assumes them, as the proposition `Facts` about exact real numbers, with their definitions in the namespace `Numerics`. A body of `...` stands for an array in the certificate.

```python
# Left out here: 111 repetitive lines, which define qm_gauss_derivative, qm_gauss_coefficient, qm_boys_down, qm_hermite_coulomb, qm_expansion, qm_product, qm_overlap, qm_slopes, qm_triple, qm_cell, qm_below_gaussian, qm_below_shell and more.

def NFun() -> Nat: ...
def NFx() -> Nat: ...
def faD(i: Nat) -> Real: ...
def fzD(i: Nat) -> Real: ...
def fnD(i: Nat) -> Nat: ...
def fpD(i: Nat) -> Nat: ...
def ftD(i: Nat) -> Nat: ...
def fHy(i: Nat) -> Nat: ...
NFn = NFun()
@table(NFn)
def fa(i: Nat) -> Real:
    return max(faD(i), 0.000001)
def ft(i: Nat) -> Nat:
    return 1 if ftD(i) == 0 else 2
@table(NFn, 2)
def fz(i: Nat, t: Nat) -> Real:
    return fzD(i) if t == 0 else -fzD(i)
def fs(i: Nat, t: Nat) -> Real:
    return 1 if t == 0 else (-1) ** (fnD(i) + fpD(i))
def fne(d: Nat) -> Nat:
    return 1 if d == 0 else 3
def fpw(i: Nat, e: Nat) -> Nat:
    return fnD(i) if e == 0 else fnD(i) + 2 if e == 1 else fnD(i) - 2
@table(NFn, 2, 3)
def fpc(i: Nat, d: Nat, e: Nat) -> Real:
    return 1 if d == 0 else -2 * fa(i) * (2 * real(fnD(i)) + 1) if e == 0 else 4 * fa(i) ** 2 if e == 1 else real(fnD(i)) * (real(fnD(i)) - 1)
def Ov1(i: Nat, d: Nat, j: Nat, c: Nat) -> Real:
    return sum(fs(i, t) * fpc(i, d, e) * (fs(j, s) * fpc(j, c, f)) * qm_overlap(fa(i), fz(i, t), fpw(i, e), fa(j), fz(j, s), fpw(j, f)) for t in range(ft(i)) for e in range(fne(d)) for s in range(ft(j)) for f in range(fne(c)))
def Deg(i: Nat, d: Nat, j: Nat) -> Nat:
    return fnD(i) + fnD(j) + fne(d)
def Eraw(i: Nat, d: Nat, j: Nat, t: Nat, s: Nat, n: Nat) -> Real:
    return sum(fs(i, t) * fpc(i, d, e) * fs(j, s) * qm_product(fa(i), fz(i, t), fpw(i, e), fa(j), fz(j, s), fnD(j), n) for e in range(fne(d)))
def Eslot(i: Nat, d: Nat, j: Nat) -> Nat:
    return (i * NFn + j) * 2 + d
def Elen(q: Nat) -> Nat:
    i = q // 2 // NFn
    j = q // 2 % NFn
    return ft(i) * ft(j) * Deg(i, q % 2, j) if fHy(i) == fHy(j) else 0
@table(2 * NFn * NFn + 1)
def Eoff(q: Nat) -> Nat:
    return 0 if q == 0 else Eoff(q - 1) + Elen(q - 1)
def Efind(k: Nat, lo: Nat, r: Nat) -> Nat:
    return lo if k == 0 else Efind(k - 1, lo + 2 ** (k - 1) if Eoff(min(lo + 2 ** (k - 1), 2 * NFn * NFn)) <= r else lo, r)
@table(Eoff(2 * NFn * NFn))
def Eown(r: Nat) -> Nat:
    return Efind(23, 0, r)
@table(Eoff(2 * NFn * NFn), 6)
def Ekey(r: Nat, w: Nat) -> Nat:
    q = Eown(r)
    i = q // 2 // NFn
    j = q // 2 % NFn
    x = r - Eoff(q)
    return i if w == 0 else q % 2 if w == 1 else j if w == 2 else x % ft(i) if w == 3 else x // ft(i) % ft(j) if w == 4 else x // ft(i) // ft(j)
@table(Eoff(2 * NFn * NFn))
def Etab(r: Nat) -> Real:
    return Eraw(Ekey(r, 0), Ekey(r, 1), Ekey(r, 2), Ekey(r, 3), Ekey(r, 4), Ekey(r, 5))
def Eh(i: Nat, d: Nat, j: Nat, t: Nat, s: Nat, n: Nat) -> Real:
    r = Eoff(Eslot(i, d, j)) + (n * ft(j) + s) * ft(i) + t
    return Etab(r) if Ekey(r, 0) == i and Ekey(r, 1) == d and Ekey(r, 2) == j and Ekey(r, 3) == t and Ekey(r, 4) == s and Ekey(r, 5) == n else Eraw(i, d, j, t, s, n)
@table(NFn, NFn, 2, 2)
def Pc(i: Nat, j: Nat, t: Nat, s: Nat) -> Real:
    return (fa(i) * fz(i, t) + fa(j) * fz(j, s)) / (fa(i) + fa(j))
def Gdl(n: Nat, t: Nat, m: Real, y: Real, a: Real, b: Real) -> Real:
    return a if n == 0 else Gdl(n - 1, t + 1, m, y, y * a + m * t * b, a)
def Gd(n: Nat, m: Real, y: Real) -> Real:
    return 1 if n == 0 else Gdl(n - 1, 1, m, y, y, 1)
def Hs2(i: Nat, d: Nat, j: Nat, t: Nat, s: Nat, m: Real, y: Real) -> Real:
    return sum(Eh(i, d, j, t, s, n) * Gd(n, m, y) for n in range(Deg(i, d, j)))
def Hsum(i: Nat, d: Nat, j: Nat, t: Nat, s: Nat, g: Real, x: Real) -> Real:
    return exp(g * (x * x)) * (Eh(i, d, j, t, s, 0) if Deg(i, d, j) == 1 else Hs2(i, d, j, t, s, g + g, (g + g) * x))
def Wg1(i: Nat, j: Nat, d: Nat, b: Real, c: Real) -> Real:
    p = fa(i) + fa(j)
    return sqrt(pi / (p + b)) * sum(Hsum(i, d, j, t, s, -(p * b / (p + b)), Pc(i, j, t, s) - c) for t in range(ft(i)) for s in range(ft(j)))
def Er1(i: Nat, j: Nat, k: Nat, l: Nat, b: Real) -> Real:
    p = fa(i) + fa(j)
    q = fa(k) + fa(l)
    h = q * b / (q + b)
    g = -(p * h / (p + h))
    m = g + g
    @table(ft(k), ft(l), Deg(k, 0, l))
    def e(u: Nat, v: Nat, o: Nat) -> Real:
        return Eh(k, 0, l, u, v, o) if o % 2 == 0 else -Eh(k, 0, l, u, v, o)
    def f(t: Nat, s: Nat, u: Nat, v: Nat) -> Real:
        x = Pc(i, j, t, s) - Pc(k, l, u, v)
        y = m * x
        @table(Deg(i, 0, j) + Deg(k, 0, l) - 1)
        def hh(n: Nat) -> Real:
            return Gd(n, m, y)
        return exp(g * (x * x)) * sum(Eh(i, 0, j, t, s, n) * sum(e(u, v, o) * hh(n + o) for o in range(Deg(k, 0, l))) for n in range(Deg(i, 0, j)))
    return sqrt(pi / (q + b)) * sqrt(pi / (p + h)) * sum(f(t, s, u, v) for t in range(ft(i)) for s in range(ft(j)) for u in range(ft(k)) for v in range(ft(l)))
def Par1(i: Nat) -> Nat:
    return fpD(i) % 2 if ftD(i) != 0 else fnD(i) % 2 if fzD(i) == 0 else 2
def Tri(i: Nat, j: Nat) -> Nat:
    return max(i, j) * (max(i, j) + 1) // 2 + min(i, j)

def GsN(f: Nat) -> Nat: ...
def GsC(f: Nat, k: Nat) -> Real: ...
def GsB(f: Nat, k: Nat) -> Real: ...
def Kq(a: Nat, k: Nat) -> Real: ...
def Heps(a: Nat) -> Real: ...
def Heta(a: Nat) -> Real: ...
def Ueps() -> Real: ...
def Wc0() -> Real: ...
def Vco(a: Nat, k: Nat) -> Real: ...
def Bco(a: Nat, k: Nat) -> Real: ...
def Znuc(a: Nat) -> Real:
    return 4 if a == 0 else 1
def Zpos(a: Nat) -> Real:
    return 0 if a == 0 else 2.507 if a == 1 else -2.507
def MeshD(i: Nat) -> Real: ...
def Mesh(i: Nat) -> Real:
    return 0 if i == 0 or i == 2000 else MeshD(i)
def Bel(c: Real, a: Real, r: Real, s: Real, k: Nat) -> Real:
    return (c if k == 0 else 0) if a == 0 else qm_below_gaussian(c, a, 7, r, s, k)
def Bfam(f: Nat, c: Real, a: Real, r: Real, s: Real, k: Nat) -> Real:
    return sum(Bel(c * GsC(f, j), a + abs(GsB(f, j)), r, s, k) for j in range(GsN(f)))
def Rad0(a: Nat, r: Real, s: Real, k: Nat) -> Real:
    return qm_below_poles(0, 1, 7, r, s, k) + Bfam(0, -1, 0, r, s, k)
def Rad1(a: Nat, r: Real, s: Real, k: Nat) -> Real:
    return Bfam(1, 1, 0, r, s, k)
def Rad2(a: Nat, r: Real, s: Real, k: Nat) -> Real:
    return sum(Bfam(0, GsC(1, j), abs(GsB(1, j)), r, s, k) + Bfam(3, -GsC(1, j), abs(GsB(1, j)), r, s, k) for j in range(GsN(1))) + Bfam(1, Wc0(), 0, r, s, k) + Bel(-1, 0, r, s, k)
def Rad3(a: Nat, r: Real, s: Real, k: Nat) -> Real:
    return qm_below_poles(Ueps(), -1, 7, r, s, k) + Bfam(2, 1, 0, r, s, k)
def Rad4(a: Nat, r: Real, s: Real, k: Nat) -> Real:
    return qm_below_poles(Heps(a) / 8, -Znuc(a), 7, r, s, k) + sum(Bel(GsC(3, j) * Kq(a, j), abs(GsB(3, j)), r, s, k) for j in range(GsN(3))) + sum(Bel(-Vco(a, j), abs(GsB(4, j)), r, s, k) for j in range(GsN(4)))
def Rad5(a: Nat, r: Real, s: Real, k: Nat) -> Real:
    return qm_below_poles(Heta(a) / 8, 0, 7, r, s, k) + sum(Bel(Vco(a, j), abs(GsB(4, j)), r, s, k) for j in range(GsN(4))) + sum(Bel(-Bco(a, j), abs(GsB(4, j)), r, s, k) for j in range(GsN(5)))
assert 0 < Ueps() and all(0 < Heps(a) and 0 < Heta(a) for a in range(3)) and all(0 <= GsC(3, j) for j in range(GsN(3)))
assert all(0 <= Rad0(a, Mesh(i), Mesh(i + 1), 0) + sum(min(0, Rad0(a, Mesh(i), Mesh(i + 1), k + 1)) for k in range(7)) for a in range(1) for i in range(2000))
assert all(0 <= Rad1(a, Mesh(i), Mesh(i + 1), 0) + sum(min(0, Rad1(a, Mesh(i), Mesh(i + 1), k + 1)) for k in range(7)) for a in range(1) for i in range(2000))
assert all(0 <= Rad2(a, Mesh(i), Mesh(i + 1), 0) + sum(min(0, Rad2(a, Mesh(i), Mesh(i + 1), k + 1)) for k in range(7)) for a in range(1) for i in range(2000))
assert all(0 <= Rad3(a, Mesh(i), Mesh(i + 1), 0) + sum(min(0, Rad3(a, Mesh(i), Mesh(i + 1), k + 1)) for k in range(7)) for a in range(1) for i in range(2000))
assert all(0 <= Rad4(a, Mesh(i), Mesh(i + 1), 0) + sum(min(0, Rad4(a, Mesh(i), Mesh(i + 1), k + 1)) for k in range(7)) for a in range(3) for i in range(2000))
assert all(0 <= Rad5(a, Mesh(i), Mesh(i + 1), 0) + sum(min(0, Rad5(a, Mesh(i), Mesh(i + 1), k + 1)) for k in range(7)) for a in range(3) for i in range(2000))

def NRow() -> Nat: ...
def RowLen(h: Nat) -> Nat: ...
def RowI(h: Nat) -> Nat: ...
def RowJ(h: Nat) -> Nat: ...
def RowK(h: Nat) -> Nat: ...
def RowC(h: Nat) -> Nat: ...
def ColI(c: Nat) -> Nat: ...
def ColJ(c: Nat) -> Nat: ...
def RowId(s: Nat, i: Nat, j: Nat) -> Nat: ...
def ColId(s: Nat, i: Nat, j: Nat) -> Nat: ...
def StRow(s: Nat) -> Nat: ...
@table(NRow() + 2)
def RowS(h: Nat) -> Nat:
    return 0 if h == 0 else RowS(h - 1) + RowLen(h - 1)
def Rfind(k: Nat, lo: Nat, r: Nat) -> Nat:
    return lo if k == 0 else Rfind(k - 1, lo + 2 ** (k - 1) if RowS(min(lo + 2 ** (k - 1), NRow())) <= r else lo, r)
@table(RowS(NRow()) // 256 + 1)
def Rhint(r: Nat) -> Nat:
    return Rfind(19, 0, r * 256)
def Rscan(k: Nat, h: Nat, r: Nat) -> Nat:
    return h if k == 0 else h if r < RowS(h + 1) else Rscan(k - 1, h + 1, r)
@table(12)
def Sbase(s: Nat) -> Nat:
    return RowS(StRow(s))
def Ssize(s: Nat) -> Nat:
    return Sbase(s + 1) - Sbase(s)
def Rw(s: Nat, r: Nat) -> Nat:
    return Rscan(300, Rhint((Sbase(s) + r) // 256), Sbase(s) + r)
def Cl(s: Nat, r: Nat, h: Nat) -> Nat:
    return Sbase(s) + r - RowS(h) + RowC(h)
def Enc(s: Nat, i: Nat, j: Nat, k: Nat, l: Nat) -> Nat:
    return RowS(RowId(s, i, j)) + ColId(s, k, l) - Sbase(s)
def Enc8(s: Nat, i: Nat, j: Nat, k: Nat, l: Nat) -> Nat:
    return Enc(s, i, j, k, l) if ColId(s, k, l) <= ColId(s, i, j) else Enc(s, k, l, i, j)
def Hit(s: Nat, r: Nat, f: Nat, i: Nat, j: Nat, k: Nat, l: Nat) -> Nat:
    h = Rw(s, r)
    c = Cl(s, r, h)
    return 1 if RowK(h) == f and RowI(h) == i and RowJ(h) == j and ColI(c) == k and ColJ(c) == l else 0
def Hit8(s: Nat, r: Nat, f: Nat, i: Nat, j: Nat, k: Nat, l: Nat) -> Nat:
    return 1 if Hit(s, r, f, max(i, j), min(i, j), max(k, l), min(k, l)) == 1 or Hit(s, r, f, max(k, l), min(k, l), max(i, j), min(i, j)) == 1 else 0
def XyN(f: Nat) -> Nat: ...
def XyC(f: Nat, t: Nat) -> Real: ...
def XyI(f: Nat, t: Nat, a: Nat) -> Nat: ...
def PrF(m: Nat) -> Nat: ...
def PrZ(m: Nat) -> Nat: ...
def NPrim() -> Nat: ...
def PrIr(m: Nat) -> Nat: ...
def TrN(b: Nat) -> Nat: ...
def TrM(b: Nat) -> Nat: ...
def TrS(b: Nat) -> Nat: ...
def TrC(b: Nat, i: Nat, p: Nat) -> Real: ...
def MOrb() -> Nat: ...
def NOrb() -> Nat: ...
def OrIr(a: Nat) -> Nat: ...
def OrL(a: Nat) -> Nat: ...
def OrS(a: Nat) -> Nat: ...
def OrC(a: Nat, i: Nat) -> Real: ...
def OrRank(a: Nat) -> Nat: ...
def Pick(x: Nat, y: Nat, z: Nat, k: Nat) -> Nat:
    return x if k == 0 else y if k == 1 else z
def PrId(m: Nat, t: Nat, k: Nat) -> Nat:
    return Pick(XyI(PrF(m), t, 0), XyI(PrF(m), t, 1), PrZ(m), k)
def PrS(m: Nat, n: Nat) -> Real:
    return sum(XyC(PrF(m), t) * prod(Ov1(PrId(m, t, k), 0, PrId(n, s, k), 0) for k in range(3)) * XyC(PrF(n), s) for t in range(XyN(PrF(m))) for s in range(XyN(PrF(n))))
@table(8, 80, 80)
def TrO(b: Nat, p: Nat, q: Nat) -> Real:
    return PrS(TrS(b) + p, TrS(b) + q) if p < TrN(b) and q < TrN(b) else 0
@table(8, 32, 32)
def TrG(b: Nat, i: Nat, j: Nat) -> Real:
    return sum(TrC(b, j, p) * sum(TrO(b, p, q) * TrC(b, i, q) for q in range(TrN(b))) for p in range(TrN(b)))
@table(8, 32, 32)
def TrW(b: Nat, i: Nat, j: Nat) -> Real:
    return TrG(b, i, j) - sum(TrW(b, k, j) * TrW(b, k, i) / TrW(b, k, k) for k in range(i))
@table(8, 32, 80)
def TrU(b: Nat, i: Nat, p: Nat) -> Real:
    return (TrC(b, i, p) - sum(TrW(b, k, i) / sqrt(TrW(b, k, k)) * TrU(b, k, p) for k in range(i))) / sqrt(TrW(b, i, i))
@table(NOrb())
def Olen(a: Nat) -> Nat:
    return OrL(a) if a < MOrb() else TrN(OrIr(a))
@table(NOrb())
def Ost(a: Nat) -> Nat:
    return OrS(a) if a < MOrb() else TrS(OrIr(a))
@table(NOrb(), 80)
def Oco(a: Nat, i: Nat) -> Real:
    return OrC(a, i) if a < MOrb() else TrU(OrIr(a), OrL(a), i)
assert all(OrIr(a) < 8 and all(Par1(PrId(Ost(a) + i, t, k)) == OrIr(a) // 2 ** k % 2 for k in range(3) for i in range(Olen(a)) for t in range(XyN(PrF(Ost(a) + i)))) for a in range(NOrb()))
assert MOrb() <= NOrb() and 3 <= MOrb()

def NBl() -> Nat: ...
def BlX(j: Nat, a: Nat, p: Nat) -> Nat: ...
def BlZ(j: Nat) -> Nat: ...
def BlS(j: Nat) -> Real: ...
def GrN(a: Nat) -> Nat: ...
def GrD(a: Nat, i: Nat) -> Real: ...
def Ezero() -> Real: ...
def Tlow() -> Real: ...
Kin = 1 - sum(Heps(a) for a in range(3))
Kfree = Kin - sum(Heta(a) for a in range(3))
def BlW(j: Nat) -> Real:
    return 4 * BlS(j) ** 2 / (fa(BlZ(j)) * sqrt(fa(BlZ(j)) / pi) ** 3)
def TmN(o: Nat) -> Nat:
    return NBl() + (0 if o == 0 else 3 * GsN(5) + 1)
def TmA(m: Nat) -> Real:
    return fa(BlZ(m)) if m < NBl() else abs(GsB(4, (m - NBl()) % GsN(5))) if m - NBl() < 3 * GsN(5) else 0.1
def TmP(m: Nat, a: Nat) -> Real:
    return (fzD(BlZ(m)) if a == 2 else fzD(BlX(m, a, 0))) if m < NBl() else 0 if a != 2 else Zpos((m - NBl()) // GsN(5)) if m - NBl() < 3 * GsN(5) else Zpos(2)
def TmC(o: Nat, m: Nat) -> Real:
    return (-BlW(m) if o == 0 else BlW(m) * fa(BlZ(m))) if m < NBl() else Bco((m - NBl()) // GsN(5), (m - NBl()) % GsN(5)) / 4 if m - NBl() < 3 * GsN(5) else Tlow() / 4
def Clo(a: Real, l: Real, r: Real) -> Real:
    q = ((l + r) / 2) ** 2
    return exp(-a * q) * (1 + a * (q - l ** 2)) if 0 <= 1 + a * (q - l ** 2) and 0 <= 1 + a * (q - r ** 2) else 0
def Glo(x: Nat, i: Nat, a: Real, c: Real) -> Real:
    return min(Clo(a, GrD(x, i) - c, GrD(x, i + 1) - c) if i < GrN(x) else 0, Clo(a, GrD(x, i) - c, GrD(x, i - 1) - c) if 0 < i else 0 if x == 2 else real(1))
def Ghi(x: Nat, i: Nat, a: Real, c: Real) -> Real:
    return exp(a * (max((GrD(x, i + 1) - GrD(x, i)) ** 2 / 4, (GrD(x, i - 1) - GrD(x, i)) ** 2 / 4) - (GrD(x, i) - c) ** 2))
def Flo(x: Nat, i: Nat, a: Real, c: Real) -> Real:
    return Glo(x, i, a, c) + (0 if x == 2 else Glo(x, i, a, -c))
def Fhi(x: Nat, i: Nat, a: Real, c: Real) -> Real:
    return Ghi(x, i, a, c) + (0 if x == 2 else Ghi(x, i, a, -c))
@table(2, 3, GrN(2) + 1, TmN(1))
def Fv(o: Nat, x: Nat, i: Nat, m: Nat) -> Real:
    return Flo(x, i, TmA(m), TmP(m, x)) if 0 <= TmC(o, m) else Fhi(x, i, TmA(m), TmP(m, x))
def Vtx(o: Nat, i: Nat, j: Nat) -> Real:
    @table(TmN(o))
    def w(m: Nat) -> Real:
        return TmC(o, m) * Fv(o, 0, i, m) * Fv(o, 1, j, m)
    return sum(0 if 0 <= (Kfree if o == 0 else -Ezero()) + sum(w(m) * Fv(o, 2, k, m) for m in range(TmN(o))) else real(1) for k in range(GrN(2) + 1))
assert all(0 < GrN(x) and 30 <= GrD(x, GrN(x)) and GrD(x, 0) <= (-30 if x == 2 else 0) and all(abs(TmP(m, x)) <= 30 for m in range(TmN(1))) for x in range(3))
assert all(ftD(BlZ(j)) == 0 and fnD(BlZ(j)) == 0 and all(ftD(BlX(j, a, p)) == 1 and fnD(BlX(j, a, p)) == 0 and fpD(BlX(j, a, p)) == p and faD(BlX(j, a, p)) == faD(BlZ(j)) and fzD(BlX(j, a, p)) == fzD(BlX(j, a, 0)) for a in range(2) for p in range(2)) for j in range(NBl()))
assert all(Vtx(o, i, j) == 0 for o in range(2) for i in range(GrN(0) + 1) for j in range(GrN(1) + 1))

def Tval(e: Nat) -> Real: ...
def OT(k: Nat) -> Nat: ...
def TK(m: Nat) -> Nat: ...
def TL(m: Nat) -> Nat: ...
NK = GsN(4) + 1 + 1
@table(NK)
def VB(k: Nat) -> Real:
    return 0 if k == 0 else 0.1 if k == 1 else abs(GsB(4, k - 2))
def NA(x: Nat) -> Nat:
    return 1 if x == 0 else 3
@table(2, NK, 3)
def VC(x: Nat, k: Nat, a: Nat) -> Real:
    return 1 if x == 0 else (real(1) if a == 0 else 0) if k == 0 else (real(1) if a == 2 else 0) if k == 1 else Vco(a, k - 2)
@table(2, NK)
def VM(e: Nat, k: Nat) -> Real:
    return -Ezero() if k == 0 else Tval(e) if k == 1 else 1
def Th(k: Nat, l: Nat) -> Real:
    return 0 if VB(k) + VB(l) == 0 else VB(l) / (VB(k) + VB(l))
@table(2, NK, NK, 3, 3)
def W2c(x: Nat, k: Nat, l: Nat, a: Nat, b: Nat) -> Real:
    return VC(x, k, a) * VC(x, l, b) * (1 if a == b else exp(-VB(k) * Th(k, l) * (Zpos(a) - Zpos(b)) ** 2))
@table(NK, NK, 3, 3)
def W2z(k: Nat, l: Nat, a: Nat, b: Nat) -> Real:
    return Zpos(a) + Th(k, l) * (Zpos(b) - Zpos(a))
def J2F(x: Nat, i: Nat, j: Nat, k: Nat, l: Nat) -> Real:
    p = fa(i) + fa(j)
    q = VB(k) + VB(l)
    g = -(p * q / (p + q))
    return sqrt(pi / (p + q)) * sum(0 if VC(x, k, a) == 0 or VC(x, l, b) == 0 else W2c(x, k, l, a, b) * sum(Hsum(i, 0, j, t, s, g, Pc(i, j, t, s) - W2z(k, l, a, b)) for t in range(ft(i)) for s in range(ft(j))) for a in range(NA(x)) for b in range(NA(x)))
@table(Ssize(8), OT(NK))
def J2T(r: Nat, m: Nat) -> Real:
    h = Rw(8, r)
    return J2F(RowK(h), RowI(h), ColI(Cl(8, r, h)), TK(m), TL(m))
def J1F(x: Nat, i: Nat, j: Nat, d: Nat, k: Nat) -> Real:
    return sum(VC(x, k, a) * Wg1(i, j, d, VB(k), Zpos(a)) for a in range(NA(x)))
@table(Ssize(9), 2, NK)
def J1T(r: Nat, d: Nat, k: Nat) -> Real:
    h = Rw(9, r)
    return J1F(RowK(h), RowI(h), ColI(Cl(9, r, h)), d, k)
@table(Ssize(9), 2, 2)
def J0T(r: Nat, d: Nat, c: Nat) -> Real:
    h = Rw(9, r)
    return Ov1(RowI(h), d, ColI(Cl(9, r, h)), c)
def J0L(x: Nat, i: Nat, d: Nat, j: Nat, c: Nat) -> Real:
    r = Enc(9, i, 0, j, 0)
    return J0T(r, d, c) if Hit(9, r, x, i, 0, j, 0) == 1 else Ov1(i, d, j, c)
def Dd(a: Nat, k: Nat) -> Nat:
    return 1 if k == a else 0
def G0(x: Nat, y: Nat, z: Nat, a: Nat, u: Nat, v: Nat, w: Nat, c: Nat) -> Real:
    return J0L(0, x, Dd(a, 0), u, Dd(c, 0)) * J0L(0, y, Dd(a, 1), v, Dd(c, 1)) * J0L(1, z, Dd(a, 2), w, Dd(c, 2))
def G1(e: Nat, x: Nat, y: Nat, z: Nat, a: Nat, u: Nat, v: Nat, w: Nat) -> Real:
    r = Enc(9, x, 0, u, 0)
    s = Enc(9, y, 0, v, 0)
    t = Enc(9, z, 0, w, 0)
    return sum(VM(e, k) * (J1T(r, Dd(a, 0), k) * J1T(s, Dd(a, 1), k) * J1T(t, Dd(a, 2), k)) for k in range(NK)) if Hit(9, r, 0, x, 0, u, 0) == 1 and Hit(9, s, 0, y, 0, v, 0) == 1 and Hit(9, t, 1, z, 0, w, 0) == 1 else sum(VM(e, k) * (J1F(0, x, u, Dd(a, 0), k) * J1F(0, y, v, Dd(a, 1), k) * J1F(1, z, w, Dd(a, 2), k)) for k in range(NK))
@table(2, OT(NK))
def VM2(e: Nat, m: Nat) -> Real:
    return (real(1) if TK(m) == TL(m) else 2) * VM(e, TK(m)) * VM(e, TL(m))
def En8(i: Nat, j: Nat) -> Nat:
    return Enc(8, max(i, j), 0, min(i, j), 0)
def Hi8(x: Nat, i: Nat, j: Nat) -> Nat:
    return Hit(8, En8(i, j), x, max(i, j), 0, min(i, j), 0)
def G2(e: Nat, x: Nat, y: Nat, z: Nat, u: Nat, v: Nat, w: Nat) -> Real:
    r = En8(x, u)
    s = En8(y, v)
    t = En8(z, w)
    return sum(VM2(e, m) * (J2T(r, m) * J2T(s, m) * J2T(t, m)) for m in range(OT(NK))) if Hi8(0, x, u) == 1 and Hi8(0, y, v) == 1 and Hi8(1, z, w) == 1 else sum(VM2(e, m) * (J2F(0, x, u, TK(m), TL(m)) * J2F(0, y, v, TK(m), TL(m)) * J2F(1, z, w, TK(m), TL(m))) for m in range(OT(NK)))
def GH(e: Nat, x: Nat, y: Nat, z: Nat, u: Nat, v: Nat, w: Nat) -> Real:
    return G0(x, y, z, 3, u, v, w, 3) if e == 2 else -Kin / 2 * sum(G0(x, y, z, a, u, v, w, 3) for a in range(3)) + G1(e, x, y, z, 3, u, v, w)
def GHH(e: Nat, x: Nat, y: Nat, z: Nat, u: Nat, v: Nat, w: Nat) -> Real:
    return -Kin / 2 * sum(-Kin / 2 * sum(G0(x, y, z, a, u, v, w, c) for c in range(3)) + G1(e, x, y, z, a, u, v, w) + G1(e, u, v, w, a, x, y, z) for a in range(3)) + G2(e, x, y, z, u, v, w)
assert OT(0) == 0 and all(OT(k + 1) == OT(k) + (k + 1) and all(TK(OT(k) + l) == k and TL(OT(k) + l) == l for l in range(k + 1)) for k in range(NK))

def ExF(f: Nat, i: Nat, j: Nat, k: Nat, l: Nat, m: Nat) -> Real:
    return Er1(i, j, k, l, abs(GsB(f, m))) if m < GsN(f) else 0
@table(Ssize(0), GsN(2))
def ExT(r: Nat, m: Nat) -> Real:
    h = Rw(0, r)
    c = Cl(0, r, h)
    return ExF(RowK(h), RowI(h), RowJ(h), ColI(c), ColJ(c), m)
def ExL(f: Nat, i: Nat, j: Nat, k: Nat, l: Nat, m: Nat) -> Real:
    r = Enc8(0, i, j, k, l)
    return ExT(r, m) if Hit8(0, r, f, i, j, k, l) == 1 else ExF(f, i, j, k, l, m)
def ExyF(f: Nat, i: Nat, j: Nat, k: Nat, l: Nat, m: Nat) -> Real:
    return sum(XyC(i, a) * XyC(j, b) * XyC(k, c) * XyC(l, d) * (ExL(f, XyI(i, a, 0), XyI(j, b, 0), XyI(k, c, 0), XyI(l, d, 0), m) * ExL(f, XyI(i, a, 1), XyI(j, b, 1), XyI(k, c, 1), XyI(l, d, 1), m)) for a in range(XyN(i)) for b in range(XyN(j)) for c in range(XyN(k)) for d in range(XyN(l)))
@table(Ssize(1), GsN(2))
def ExyT(r: Nat, m: Nat) -> Real:
    h = Rw(1, r)
    c = Cl(1, r, h)
    return ExyF(RowK(h), RowI(h), RowJ(h), ColI(c), ColJ(c), m)
def ExyL(f: Nat, i: Nat, j: Nat, k: Nat, l: Nat, m: Nat) -> Real:
    r = Enc8(1, i, j, k, l)
    return ExyT(r, m) if Hit8(1, r, f, i, j, k, l) == 1 else ExyF(f, i, j, k, l, m)
def EzF(f: Nat, i: Nat, j: Nat, k: Nat, l: Nat, m: Nat) -> Real:
    return GsC(f, m) * ExF(f, i, j, k, l, m)
@table(Ssize(2), GsN(2))
def EzT(r: Nat, m: Nat) -> Real:
    h = Rw(2, r)
    c = Cl(2, r, h)
    return EzF(RowK(h), RowI(h), RowJ(h), ColI(c), ColJ(c), m)
def EzL(f: Nat, i: Nat, j: Nat, k: Nat, l: Nat, m: Nat) -> Real:
    r = Enc8(2, i, j, k, l)
    return EzT(r, m) if Hit8(2, r, f, i, j, k, l) == 1 else EzF(f, i, j, k, l, m)
def EpF(f: Nat, i: Nat, j: Nat, k: Nat, l: Nat) -> Real:
    r = Enc8(1, PrF(i), PrF(j), PrF(k), PrF(l))
    s = Enc8(2, PrZ(i), PrZ(j), PrZ(k), PrZ(l))
    return sum(ExyT(r, m) * EzT(s, m) for m in range(GsN(f))) if Hit8(1, r, f, PrF(i), PrF(j), PrF(k), PrF(l)) == 1 and Hit8(2, s, f, PrZ(i), PrZ(j), PrZ(k), PrZ(l)) == 1 else sum(ExyF(f, PrF(i), PrF(j), PrF(k), PrF(l), m) * EzF(f, PrZ(i), PrZ(j), PrZ(k), PrZ(l), m) for m in range(GsN(f)))
@table(Ssize(3))
def EpT(r: Nat) -> Real:
    h = Rw(3, r)
    c = Cl(3, r, h)
    return EpF(RowK(h), RowI(h), RowJ(h), ColI(c), ColJ(c))
def EpL(f: Nat, i: Nat, j: Nat, k: Nat, l: Nat) -> Real:
    r = Enc8(3, i, j, k, l)
    return EpT(r) if Hit8(3, r, f, i, j, k, l) == 1 else EpF(f, i, j, k, l)
def EaF(f: Nat, i: Nat, j: Nat, k: Nat, l: Nat) -> Real:
    return sum(Oco(i, m) * EpL(f, Ost(i) + m, k, j, l) for m in range(Olen(i)))
@table(Ssize(4))
def EaT(r: Nat) -> Real:
    h = Rw(4, r)
    c = Cl(4, r, h)
    return EaF(RowK(h), RowI(h), RowJ(h), ColI(c), ColJ(c))
def EaL(f: Nat, i: Nat, j: Nat, k: Nat, l: Nat) -> Real:
    r = Enc(4, i, j, k, l)
    return EaT(r) if Hit(4, r, f, i, j, k, l) == 1 else EaF(f, i, j, k, l)
def EbF(f: Nat, i: Nat, j: Nat, k: Nat, l: Nat) -> Real:
    return sum(Oco(j, m) * EaL(f, i, Ost(j) + m, k, l) for m in range(Olen(j)))
@table(Ssize(5))
def EbT(r: Nat) -> Real:
    h = Rw(5, r)
    c = Cl(5, r, h)
    return EbF(RowK(h), RowI(h), RowJ(h), ColI(c), ColJ(c))
def EbL(f: Nat, i: Nat, j: Nat, k: Nat, l: Nat) -> Real:
    r = Enc(5, i, j, k, l)
    return EbT(r) if Hit(5, r, f, i, j, k, l) == 1 else EbF(f, i, j, k, l)
def EcF(f: Nat, i: Nat, j: Nat, k: Nat, l: Nat) -> Real:
    return sum(Oco(k, m) * EbL(f, i, j, Ost(k) + m, l) for m in range(Olen(k)))
@table(Ssize(6))
def EcT(r: Nat) -> Real:
    h = Rw(6, r)
    c = Cl(6, r, h)
    return EcF(RowK(h), RowI(h), RowJ(h), ColI(c), ColJ(c))
def EcL(f: Nat, i: Nat, j: Nat, k: Nat, l: Nat) -> Real:
    r = Enc(6, i, j, k, l)
    return EcT(r) if Hit(6, r, f, i, j, k, l) == 1 else EcF(f, i, j, k, l)
def Ed(f: Nat, i: Nat, j: Nat, k: Nat, l: Nat) -> Real:
    return sum(Oco(l, m) * EcL(f, i, j, k, Ost(l) + m) for m in range(Olen(l)))
def EeF(f: Nat, i: Nat, j: Nat, k: Nat, l: Nat) -> Real:
    return Ed(f, i, j, k, l)
@table(Ssize(7))
def EeT(r: Nat) -> Real:
    h = Rw(7, r)
    c = Cl(7, r, h)
    return EeF(RowK(h), RowI(h), RowJ(h), ColI(c), ColJ(c))
def EeL(f: Nat, i: Nat, j: Nat, k: Nat, l: Nat) -> Real:
    r = Enc(7, i, j, k, l)
    return EeT(r) if Hit(7, r, f, i, j, k, l) == 1 else EeF(f, i, j, k, l)
def Eri0(f: Nat, i: Nat, j: Nat, k: Nat, l: Nat) -> Real:
    return EeL(f, i, j, k, l) if OrRank(j) <= OrRank(i) else EeL(f, j, i, l, k)
def PairKey(i: Nat, j: Nat) -> Nat: ...
def Eri(f: Nat, i: Nat, j: Nat, k: Nat, l: Nat) -> Real:
    return Eri0(f, i, j, k, l) if PairKey(k, l) <= PairKey(i, j) else Eri0(f, k, l, i, j)

def NCert() -> Nat: ...
def Ctilt(j: Nat) -> Real: ...
def Clam(j: Nat) -> Real: ...
def BkN(b: Nat) -> Nat: ...
def BkP(b: Nat, i: Nat) -> Nat: ...
def BkQ(b: Nat, i: Nat) -> Nat: ...
def BkPos(p: Nat, q: Nat) -> Nat: ...
def SelN(b: Nat) -> Nat: ...
def XOff(b: Nat) -> Nat: ...
def XDb(p: Nat, r: Nat) -> Nat: ...
def Zig(z: Nat) -> Real:
    return real(z // 2) if z % 2 == 0 else -real(z // 2 + 1)
def WOff(b: Nat) -> Nat: ...
def WB(r: Nat) -> Nat: ...
def WI(r: Nat) -> Nat: ...
def WMax() -> Nat: ...
def Xor(a: Nat, b: Nat) -> Nat:
    return (a + b) % 2 + (a // 2 + b // 2) % 2 * 2 + (a // 4 + b // 4) % 2 * 4
@table(MOrb(), MOrb())
def Sig(p: Nat, q: Nat) -> Nat:
    return Xor(OrIr(p), OrIr(q))
@table(16)
def Sg(b: Nat) -> Real:
    return 1 if b < 8 else -1
def Rb(b: Nat, i: Nat, j: Nat) -> Real:
    return 2 * (Eri(1, BkP(b % 8, i), BkQ(b % 8, i), BkP(b % 8, j), BkQ(b % 8, j)) + Sg(b) * Eri(1, BkP(b % 8, i), BkQ(b % 8, i), BkQ(b % 8, j), BkP(b % 8, j)))
@table(62)
def Pw2(k: Nat) -> Nat:
    return 2 ** k
def Floor(k: Nat, lo: Nat, x: Real) -> Nat:
    return lo if k == 0 else Floor(k - 1, lo + Pw2(k - 1) if real(lo + Pw2(k - 1)) < x else lo, x)
def Unzig(z: Nat) -> Nat:
    return 1048576 + z // 2 if z % 2 == 0 else 1048575 - z // 2
@table(WOff(16), WMax())
def Xn(r: Nat, k: Nat) -> Nat:
    s = XOff(WB(r)) + Tri(WI(r), k)
    return Unzig(XDb(0, s) + 256 * (XDb(1, s) + 256 * XDb(2, s))) if k < SelN(WB(r)) else 0
@table(WOff(16))
def XnS(r: Nat) -> Real:
    return sum(real(Xn(r, k)) for k in range(SelN(WB(r))))
def Xw(b: Nat, i: Nat, j: Nat) -> Real:
    return (real(Xn(WOff(b) + i, j)) - 1048576) / 131072
@table(WOff(16), WMax())
def Rn(r: Nat, k: Nat) -> Nat:
    return Floor(48, 0, Rb(WB(r), max(WI(r), k), min(WI(r), k)) * 4294967296 + 140737488355328 + 1 / 2) + (200 if k == WI(r) else 0) if k < SelN(WB(r)) else 0
def Rt(b: Nat, i: Nat, j: Nat) -> Real:
    return (real(Rn(WOff(b) + i, j)) - 140737488355328) / 4294967296
@table(WOff(16))
def RnS(r: Nat) -> Real:
    return sum(real(Rn(r, k)) for k in range(SelN(WB(r))))
def Dot1(b: Nat, i: Nat, j: Nat) -> Real:
    r = WOff(b) + i
    s = WOff(b) + j
    return real(sum(Xn(r, k) * (Rn(s, k) // 1073741824) for k in range(SelN(b)))) * 1073741824 + real(sum(Xn(r, k) * (Rn(s, k) % 1073741824) for k in range(SelN(b)))) - 1048576 * RnS(s) - 140737488355328 * XnS(r) + real(SelN(b)) * 1048576 * 140737488355328
@table(WOff(16), WMax())
def Yn(r: Nat, k: Nat) -> Nat:
    return Floor(60, 0, Dot1(WB(r), WI(r), k) + 576460752303423488 + 1 / 2) if k < SelN(WB(r)) else 0
@table(WOff(16))
def YnS(r: Nat) -> Real:
    return sum(real(Yn(r, k)) for k in range(SelN(WB(r))))
def Dot2(b: Nat, i: Nat, j: Nat) -> Real:
    r = WOff(b) + i
    s = WOff(b) + j
    return real(sum(Xn(r, k) * (Yn(s, k) // 1073741824) for k in range(SelN(b)))) * 1073741824 + real(sum(Xn(r, k) * (Yn(s, k) % 1073741824) for k in range(SelN(b)))) - 1048576 * YnS(s) - 576460752303423488 * XnS(r) + real(SelN(b)) * 1048576 * 576460752303423488
def WbF(b: Nat, i: Nat, j: Nat) -> Real:
    return 2 * Xw(b, i, j) - Dot2(b, i, j) / 73786976294838206464
@table(WOff(16), WMax())
def WbT(r: Nat, j: Nat) -> Real:
    return WbF(WB(r), WI(r), j) if j < (WI(r)) + 1 else 0
def Wb(b: Nat, i: Nat, j: Nat) -> Real:
    r = WOff(b) + i
    return WbT(r, j) if WB(r) == b and WI(r) == i and j < (i) + 1 else WbF(b, i, j)
assert all(BkPos(p, q) < BkN(Sig(p, q)) and BkPos(p, q) == BkPos(q, p) and BkP(Sig(p, q), BkPos(p, q)) == max(p, q) and BkQ(Sig(p, q), BkPos(p, q)) == min(p, q) for p in range(MOrb()) for q in range(MOrb()))
assert all(BkP(b, i) < MOrb() and BkQ(b, i) <= BkP(b, i) and Sig(BkP(b, i), BkQ(b, i)) == b and BkPos(BkP(b, i), BkQ(b, i)) == i for b in range(8) for i in range(BkN(b)))
assert all(SelN(b) <= BkN(b % 8) for b in range(16))
assert all(all(WB(WOff(b) + i) == b and all(Xw(b, i, j) == Xw(b, j, i) and Rt(b, i, j) == Rt(b, j, i) and real(Yn(WOff(b) + i, j)) - 576460752303423488 == Dot1(b, i, j) for j in range(SelN(b))) for i in range(SelN(b))) and psd(SelN(b), lambda i, j: Rt(b, i, j) - Rb(b, i, j)) for b in range(16))

def YN(y: Nat, b: Nat) -> Nat: ...
def YPos(y: Nat, p: Nat, q: Nat) -> Nat: ...
def YOff(y: Nat, b: Nat) -> Nat: ...
def YDb(p: Nat, j: Nat, r: Nat) -> Nat: ...
def YD(j: Nat, r: Nat) -> Real:
    return Zig(YDb(0, j, r) + 256 * (YDb(1, j, r) + 256 * (YDb(2, j, r) + 256 * (YDb(3, j, r) + 256 * (YDb(4, j, r))))))
def YSc(j: Nat, y: Nat, b: Nat, i: Nat) -> Real: ...
def YDg(j: Nat, y: Nat, b: Nat) -> Real: ...
def YG(j: Nat, p: Nat, q: Nat) -> Real: ...
def LamD(j: Nat, y: Nat, r: Nat) -> Real: ...
def LamN(j: Nat) -> Real: ...
def MendD(e: Nat, r: Nat) -> Real: ...
def Tend(e: Nat) -> Real: ...
def Mend(e: Nat, p: Nat, q: Nat) -> Real:
    return MendD(e, Tri(p, q)) if OrIr(p) % 4 == OrIr(q) % 4 else 0
def Yb(j: Nat, y: Nat, b: Nat, i: Nat, k: Nat) -> Real:
    return YSc(j, y, b, i) * YSc(j, y, b, k) * (YD(j, YOff(y, b) + Tri(i, k)) + (YDg(j, y, b) if i == k else 0))
def Yk(j: Nat, y: Nat, p: Nat, q: Nat, r: Nat, s: Nat) -> Real:
    return Yb(j, y, Sig(p, q), YPos(y, p, q), YPos(y, r, s)) if Sig(p, q) == Sig(r, s) and YPos(y, p, q) < YN(y, Sig(p, q)) and YPos(y, r, s) < YN(y, Sig(r, s)) else 0
def Hw(a: Nat, b: Nat) -> Real:
    return 1 / 2 if a == b else 1 / 16 if a == 0 or b == 0 else 1 / 8
def Hp(a: Nat, p: Nat, r: Nat) -> Real:
    return (real(1) if p == 0 and r == 0 else 0) if a == 0 else 0 if p == 0 or r == 0 else 1 / 2 if a == 1 or p == r else -(1 / 2)
def Ht(p: Nat, q: Nat, r: Nat, s: Nat) -> Real:
    return sum(Hw(a, b) * Hp(a, p, r) * Hp(b, q, s) for a in range(3) for b in range(3))
def Yq(j: Nat, p: Nat, q: Nat, r: Nat, s: Nat) -> Real:
    return Yk(j, 2, p, q, r, s) - Clam(j) * Ht(p, q, r, s) if p < 3 and q < 3 and r < 3 and s < 3 else Yk(j, 2, p, q, r, s)
def Lam(j: Nat, y: Nat, p: Nat, q: Nat) -> Real:
    return LamD(j, y, Tri(p, q)) if y == 2 or OrIr(p) == OrIr(q) else 0
def Dl(p: Nat, q: Nat) -> Real:
    return real(1) if p == q else 0
def Zk(j: Nat, p: Nat, q: Nat, r: Nat, s: Nat) -> Real:
    return (Lam(j, 0, p, r) - Lam(j, 1, p, r) - Dl(p, r) * LamN(j) if q == s else 0) - Yk(j, 0, p, r, s, q) + 2 * Yk(j, 1, p, s, r, q) + Yk(j, 1, p, r, s, q) - Yq(j, p, q, r, s)
def Bw(b: Nat, i: Nat) -> Real:
    return 1 / 2 if BkP(b, i) == BkQ(b, i) else 1
def Dm(j: Nat, b: Nat, i: Nat, k: Nat) -> Real:
    p = BkP(b % 8, i)
    q = BkQ(b % 8, i)
    r = BkP(b % 8, k)
    s = BkQ(b % 8, k)
    return (Wb(b, max(i, k), min(i, k)) if i < SelN(b) and k < SelN(b) else 0) + Bw(b % 8, i) * Bw(b % 8, k) * (Zk(j, p, q, r, s) + Zk(j, q, p, s, r) + Sg(b) * (Zk(j, p, q, s, r) + Zk(j, q, p, r, s))) / 2 + (real(1) if i == k and 8 <= b and p == q else 0)
@table(NCert(), MOrb(), MOrb())
def Yg(j: Nat, p: Nat, q: Nat) -> Real:
    return sum(Yk(j, 0, p, q, r, s) * YG(j, r, s) for r in range(MOrb()) for s in range(MOrb())) if YPos(0, p, q) < YN(0, Sig(p, q)) else 0
@table(NCert(), 3)
def LamT(j: Nat, y: Nat) -> Real:
    return sum(Lam(j, y, p, p) for p in range(MOrb()))
def Ared(j: Nat, p: Nat, q: Nat) -> Real:
    return (1 - Ctilt(j)) * Mend(0, p, q) + Ctilt(j) * Mend(1, p, q) + Dl(p, q) * (Clam(j) if p < 3 else 0) + Dl(p, q) * (2 * LamT(j, 1) + 10 * LamN(j)) - 5 * Lam(j, 0, p, q) + 5 * Lam(j, 1, p, q) + Lam(j, 2, p, q) + 2 * Yg(j, p, q) - sum(Yk(j, 0, p, r, q, r) + 3 * Yk(j, 1, p, r, q, r) - 2 * Yq(j, r, p, r, q) - 2 * Yq(j, p, r, q, r) + Yq(j, r, p, q, r) + Yq(j, p, r, r, q) for r in range(MOrb()))
@table(NCert())
def Csos(j: Nat) -> Real:
    return -5 * Clam(j) - 12 * LamT(j, 1) - 30 * LamN(j) - 2 * LamT(j, 2) - sum(YG(j, p, q) * Yg(j, p, q) + 4 * Yq(j, p, q, p, q) - 2 * Yq(j, p, q, q, p) for p in range(MOrb()) for q in range(MOrb()))
assert all(Sig(p, q) == Sig(r, s) or Ht(p, q, r, s) == 0 for p in range(3) for q in range(3) for r in range(3) for s in range(3))
assert all(0 <= LamN(j) and 0 <= Clam(j) and 0 <= Ctilt(j) and Ctilt(j) <= 1 and all(psd(MOrb(), lambda p, q: Lam(j, y, p, q)) for y in range(3)) and psd(MOrb(), lambda p, q: Ared(j, p, q)) for j in range(NCert()))
assert all(psd(YN(y, b), lambda i, k: Yb(j, y, b, i, k)) for j in range(NCert()) for y in range(3) for b in range(8))
assert all(psd(BkN(b % 8), lambda i, k: Dm(j, b, i, k)) for b in range(16) for j in range(NCert()))

def NU(b: Nat) -> Nat: ...
def UI(b: Nat, i: Nat, k: Nat) -> Nat: ...
def NO(b: Nat) -> Nat: ...
def BO(b: Nat, j: Nat) -> Nat: ...
def BOi(p: Nat) -> Nat: ...
def Gam() -> Real: ...
def WBk(b: Nat) -> Nat: ...
def WPm(b: Nat, j: Nat) -> Nat: ...
def WSg(b: Nat, j: Nat) -> Real: ...
def WSt(e: Nat, b: Nat, i: Nat) -> Real: ...
def WDfb(p: Nat, e: Nat, b: Nat, i: Nat, j: Nat) -> Nat: ...
def WDf(e: Nat, b: Nat, i: Nat, j: Nat) -> Real:
    return Zig(WDfb(0, e, b, i, j) + 256 * (WDfb(1, e, b, i, j) + 256 * (WDfb(2, e, b, i, j) + 256 * (WDfb(3, e, b, i, j)))))
def WDp(e: Nat, b: Nat, i: Nat, j: Nat) -> Real: ...
def NG(b: Nat) -> Nat:
    return NBl() + NO(b)
def NW(b: Nat) -> Nat:
    return NU(b) + NG(b)
def Wraw(e: Nat, b: Nat, i: Nat, j: Nat) -> Real:
    return WSt(e, b, i) * (WDf(e, b, i, j) if j < NBl() else WDp(e, b, i, j - NBl()))
@table(2, 4, NG(0), NW(0))
def Ww(e: Nat, b: Nat, j: Nat, i: Nat) -> Real:
    return 0 if NW(b) <= i else WSg(b, j) * (Wraw(e, WBk(b), i, WPm(b, j)) if i < NU(b) else WSg(b, i - NU(b)) * Wraw(e, WBk(b), NU(b) + WPm(b, i - NU(b)), WPm(b, j)))
def Gg(e: Nat, b: Nat, j: Nat, x: Nat, y: Nat, z: Nat) -> Real:
    a = BO(b, j - NBl())
    return BlS(j) * GH(e, x, y, z, BlX(j, 0, b % 2), BlX(j, 1, b // 2), BlZ(j)) if j < NBl() else sum(Oco(a, i) * sum(XyC(PrF(Ost(a) + i), t) * GH(e, x, y, z, XyI(PrF(Ost(a) + i), t, 0), XyI(PrF(Ost(a) + i), t, 1), PrZ(Ost(a) + i)) for t in range(XyN(PrF(Ost(a) + i)))) for i in range(Olen(a)))
def Ggg(b: Nat, k: Nat, j: Nat) -> Real:
    a = BO(b, j - NBl())
    return BlS(j) * Gg(2, b, k, BlX(j, 0, b % 2), BlX(j, 1, b // 2), BlZ(j)) if j < NBl() else sum(Oco(a, i) * sum(XyC(PrF(Ost(a) + i), t) * Gg(2, b, k, XyI(PrF(Ost(a) + i), t, 0), XyI(PrF(Ost(a) + i), t, 1), PrZ(Ost(a) + i)) for t in range(XyN(PrF(Ost(a) + i)))) for i in range(Olen(a)))
@table(2, 4, NW(0), NW(0))
def At(e: Nat, b: Nat, i: Nat, l: Nat) -> Real:
    return (GH(e, UI(b, i, 0), UI(b, i, 1), UI(b, i, 2), UI(b, l, 0), UI(b, l, 1), UI(b, l, 2)) + GHH(e, UI(b, i, 0), UI(b, i, 1), UI(b, i, 2), UI(b, l, 0), UI(b, l, 1), UI(b, l, 2)) / Gam() if i < NU(b) else -Gg(e, b, i - NU(b), UI(b, l, 0), UI(b, l, 1), UI(b, l, 2)) / Gam() if l < NU(b) else Ggg(b, i - NU(b), l - NU(b)) / Gam()) if l <= i and i < NW(b) else 0
@table(2, 4, NG(0), NW(0))
def Aw(e: Nat, b: Nat, j: Nat, i: Nat) -> Real:
    return 2 * sum(At(e, b, i, l) * Ww(e, b, j, l) for l in range(i)) + At(e, b, i, i) * Ww(e, b, j, i) if j < NG(b) and i < NW(b) else 0
@table(4, NBl(), NU(0))
def Gu(b: Nat, f: Nat, i: Nat) -> Real:
    return Gg(2, b, f, UI(b, i, 0), UI(b, i, 1), UI(b, i, 2)) if i < NU(b) else 0
@table(2, 4, NG(0), NBl())
def Gx(e: Nat, b: Nat, j: Nat, f: Nat) -> Real:
    return (real(1) if j == f else 0) - sum(Ww(e, b, j, i) * Gu(b, f, i) for i in range(NU(b)))
def Qo(e: Nat, b: Nat, j: Nat, k: Nat) -> Real:
    return 2 * Ww(e, b, j, NU(b) + k) - sum(Ww(e, b, j, i) * Aw(e, b, k, i) for i in range(NW(b))) - sum(Gx(e, b, j, f) * Gx(e, b, k, f) for f in range(NBl())) - (0 if j < NBl() or k < NBl() else Mend(e, BO(b, j - NBl()), BO(b, k - NBl())))
assert 0 < Gam() and all(Tlow() <= Tval(e) for e in range(2))
assert all(all(Par1(UI(b, i, 0)) == b % 2 and Par1(UI(b, i, 1)) == b // 2 % 2 for i in range(NU(b))) and all(BO(b, j) < MOrb() and OrIr(BO(b, j)) % 4 == b and BOi(BO(b, j)) == j for j in range(NO(b))) for b in range(4))
assert all(BOi(p) < NO(OrIr(p) % 4) and BO(OrIr(p) % 4, BOi(p)) == p for p in range(MOrb()))
assert all(psd(NG(b), lambda j, k: Qo(e, b, j, k)) for e in range(2) for b in range(4))
assert psd(MOrb(), lambda p, q: Dl(p, q) - (Ggg(OrIr(p) % 4, NBl() + BOi(p), NBl() + BOi(q)) if OrIr(p) == OrIr(q) else 0))

Cons = 8.5 / 2.507 + 6 * (Ezero() - Gam()) - 15 * Wc0() - sum(GsC(3, k) * (3 + sum(Kq(a, k) * exp(-abs(GsB(3, k)) * (Zpos(a) - Zpos(b)) ** 2) * Kq(b, k) for a in range(3) for b in range(3)) / 2) for k in range(GsN(3)))
@table(NCert())
def Ct(j: Nat) -> Real:
    return (1 - Ctilt(j)) * Tval(0) + Ctilt(j) * Tval(1)

def NDet() -> Nat: ...
def Det(k: Nat, i: Nat) -> Nat: ...
def DetC(k: Nat) -> Real: ...
def Eup() -> Real: ...
Ukap = 1 + 40 * Ueps()
def Hpr(m: Nat, t: Nat, n: Nat, s: Nat) -> Real:
    return -(1 / 2) * sum(prod(Ov1(PrId(m, t, k), 1 if k == a else 0, PrId(n, s, k), 0) for k in range(3)) for a in range(3)) + sum(-Znuc(a) / Ukap * (GsC(0, j) * prod(Wg1(PrId(m, t, k), PrId(n, s, k), 0, abs(GsB(0, j)), Zpos(a) if k == 2 else 0) for k in range(3))) for a in range(3) for j in range(GsN(0)))
def Hprim(m: Nat, n: Nat) -> Real:
    return sum(XyC(PrF(m), t) * Hpr(m, t, n, s) * XyC(PrF(n), s) for t in range(XyN(PrF(m))) for s in range(XyN(PrF(n))))
@table(NPrim(), NPrim())
def HprimT(m: Nat, n: Nat) -> Real:
    return Hprim(m, n) if PrIr(m) == PrIr(n) + 0 and 8 <= PrIr(m) else 0
def Horb(a: Nat, b: Nat) -> Real:
    return sum(Oco(a, i) * (HprimT(Ost(a) + i, Ost(b) + j) if PrIr(Ost(a) + i) == PrIr(Ost(b) + j) and 8 <= PrIr(Ost(a) + i) else Hprim(Ost(a) + i, Ost(b) + j)) * Oco(b, j) for i in range(Olen(a)) for j in range(Olen(b)))
@table(NOrb(), NOrb())
def HorbT(a: Nat, b: Nat) -> Real:
    return Horb(a, b) if MOrb() <= min(a, b) and OrIr(a) == OrIr(b) else 0
def HorbL(a: Nat, b: Nat) -> Real:
    return HorbT(a, b) if MOrb() <= min(a, b) and OrIr(a) == OrIr(b) else Horb(a, b)
@table(36, NDet(), 6)
def DetP(p: Nat, l: Nat, i: Nat) -> Nat:
    return Det(l, qm_perm(6, 3, p, i))
def Dne(p: Nat, k: Nat, l: Nat, i: Nat) -> Nat:
    return 0 if Det(k, i) == DetP(p, l, i) else 1
Ucon = (8.5 / 2.507 - Eup()) / Ukap
def Del(p: Nat, k: Nat, l: Nat, m: Nat) -> Real:
    return (Ucon if m == 0 else 0) + sum(HorbL(Det(k, i), DetP(p, l, i)) if m == Dne(p, k, l, i) else 0 for i in range(6)) + sum(0 if j == i else Eri(2, Det(k, i), Det(k, j), DetP(p, l, i), DetP(p, l, j)) / Ukap if m == Dne(p, k, l, i) + Dne(p, k, l, j) else 0 for i in range(6) for j in range(6)) / 2
def Dterm(p: Nat, k: Nat, l: Nat) -> Real:
    m = Dne(p, k, l, 0) + Dne(p, k, l, 1) + Dne(p, k, l, 2) + Dne(p, k, l, 3) + Dne(p, k, l, 4) + Dne(p, k, l, 5)
    return 0 if 2 < m else DetC(k) * Del(p, k, l, m) * DetC(l)
assert all(MOrb() <= Det(k, i) and Det(k, i) < NOrb() for k in range(NDet()) for i in range(6))
assert all(a < MOrb() or OrL(a) < TrM(OrIr(a)) and all(b < MOrb() or OrIr(a) != OrIr(b) or OrL(a) != OrL(b) or a == b for b in range(NOrb())) for a in range(NOrb()))
assert all(0 < TrW(b, i, i) for b in range(8) for i in range(TrM(b)))
assert show(sum(qm_perm_sign(6, 3, p) * sum(Dterm(p, k, l) for k in range(NDet()) for l in range(NDet())) for p in range(36))) < 0

def FN() -> Nat: ...
def FR(i: Nat) -> Real: ...
def FK() -> Nat: ...
def FD(k: Nat, a: Nat) -> Real: ...
def FY(i: Nat, k: Nat, j: Nat, a: Nat) -> Real: ...
def FS(i: Nat, k: Nat) -> Real: ...
def FV(i: Nat, k: Nat) -> Real: ...
def FC() -> Real: ...
@table(NCert())
def Lj(j: Nat) -> Real:
    return Cons + Csos(j) - Eup()
def Fy(i: Nat, k: Nat, j: Nat, a: Nat) -> Real:
    return ((-(1 / 2) if a == 1 else 0) - sum(Ct(l + 1) * FY(i, k, l + 1, a) for l in range(NCert() - 1))) / Ct(0) if j == 0 else FY(i, k, j, a)
def Fl(i: Nat, k: Nat, a: Nat) -> Real:
    return sum(Clam(j) * Fy(i, k, j, a) for j in range(NCert()))
def Fq(i: Nat, k: Nat, a: Nat) -> Real:
    return (FV(i, k) + FS(i, k) * FD(k, 0) * FD(k + 1, 0) if a == 0 else FS(i, k) * (FD(k, 0) * FD(k + 1, 1) + FD(k, 1) * FD(k + 1, 0)) / 2 if a == 1 else FV(i, k) + FS(i, k) * FD(k, 1) * FD(k + 1, 1)) - Fl(i, k, a)
def Fm(i: Nat, k: Nat, r: Real) -> Real:
    return r ** 2 * sum(Fy(i, k, j, 2) for j in range(NCert())) + FV(i, k) - sum(Lj(j) * (Fy(i, k, j, 0) + Fy(i, k, j, 2)) for j in range(NCert())) - FC() * r
assert 0 < NCert() and Ct(0) != 0 and 0 < FN() and FR(0) == 0 and 6 <= FC() * FR(FN()) and 0 <= FC() and 0 < FK() and FD(FK(), 0) == -FD(0, 0) and FD(FK(), 1) == -FD(0, 1) and 2 * FC() ** 2 < 2.44521
assert all(0 < 100 + show(Lj(j) - 2.79 * Ct(j)) for j in range(NCert()))
assert all(0 <= FS(i, k) and 0 <= FV(i, k) and 0 < Fq(i, k, 0) and Fq(i, k, 1) ** 2 <= Fq(i, k, 0) * Fq(i, k, 2) and Fm(i, k, FR(i)) <= 0 and Fm(i, k, FR(i + 1)) <= 0 and all(0 < Fy(i, k, j, 0) and Fy(i, k, j, 1) ** 2 <= Fy(i, k, j, 0) * Fy(i, k, j, 2) for j in range(NCert())) for i in range(FN()) for k in range(FK()))
```

The certificate's arrays, by value or by size: GsN = [74, 14, 21, 12, 29, 22]; GsC: 4 × 74; GsB: 5 × 74; Kq: 3 × 12; Heps = [7e-05, 2e-05, 2e-05]; Heta = [0.07, 0.015, 0.015]; Ueps = 1e-06; Wc0 = 0.0010006; Vco: 3 × 29; Bco: 3 × 29; MeshD: 2001; XyN: 134; XyC: 134 × 3; XyI: 134 × 3 × 2; PrF: 381; PrZ: 381; PrIr: 381; NPrim = 381; TrN = [40, 16, 16, 8, 25, 11, 11, 4]; TrM = [21, 11, 11, 5, 18, 8, 8, 4]; TrS = [250, 290, 306, 322, 330, 355, 366, 377]; TrC: 8 × 32 × 80; MOrb = 167; NOrb = 253; OrIr: 253; OrL: 253; OrS: 253; OrC: 167 × 80; OrRank: 253; NDet = 6500; Det: 6500 × 6; DetC: 6500; Eup = -15.89443; NBl = 437; BlX: 437 × 2 × 2; BlZ: 437; BlS: 437; GrN = [84, 84, 271]; GrD: 3 × 273; Ezero = -0.007; Tlow = -0.45; Tval = [-0.45, 0.5]; Tend = [0.0]; Gam = 0.028000000000000004; OT: 32; TK: 496; TL: 496; NU = [1110, 780, 780, 590]; UI: 4 × 1110 × 3; NO = [68, 39, 39, 21]; BO: 4 × 68; BOi: 167; WBk = [0, 1, 1, 2]; WPm: 4 × 505; WSg: 4 × 505; MendD: 2 × 14028; WSt: 2 × 3 × 1615; WDp: 2 × 3 × 1615 × 68; NFun = 1147; NFx = 0; fHy: 1147; faD: 1147; fzD: 1147; fnD: 1147; fpD: 1147; ftD: 1147; BkN = [2176, 1767, 1767, 1528, 1961, 1704, 1704, 1421]; BkP: 8 × 2176; BkQ: 8 × 2176; BkPos: 167 × 167; SelN = [1480, 807, 807, 342, 1065, 434, 434, 310, 789, 721, 721, 342, 786, 434, 434, 310]; XOff: 17; WOff = [0, 1480, 2287, 3094, 3436, 4501, 4935, 5369, 5679, 6468, 7189, 7910, 8252, 9038, 9472, 9906, 10216]; WB: 10216; WI: 10216; WMax = 1480; PairKey: 253 × 253; NRow = 104860; RowLen: 104862; RowI: 104862; ….

The calls to `show` printed:

```text
[-2.954413142651951342410936e-5 +/- 8.67e-31]
[-0.02251567150558294066536611 +/- 4.85e-27]
[0.02006764697558496977971547 +/- 3.70e-27]
[-0.1582721492757392603156511 +/- 2.14e-26]
[0.08483562773064152722429323 +/- 2.36e-27]
```

## Proof

Comments that start with `-->` or `/->` are Lean's own output: what is new in the first goal and its hypotheses before the next tactic, apart from very long entries. In them, … is a subterm that hasn't changed since that goal or hypothesis was last shown.

```lean
-- Left out here: 1297 repetitive declarations (Config, unit, unitOf, …, tacticSc).
section
noncomputable section
namespace BH
open QM Finset Numerics QM.Gaussian QM.HermiteGaussian
open Real hiding sqrt_le_sqrt
macro "isplit" : tactic => `(tactic| simp (disch := intros; fun_prop) only [integral_add, integral_sub, integral_finsetSum, integral_const_mul, integral_div])

theorem fa_pos (i) : 0 < fa i := lt_max_of_lt_right (by norm_num)
theorem fa2 (i j) : 0 < fa i + fa j := add_pos (fa_pos i) (fa_pos j)
def u1 (i d : ℕ) (x : ℝ) : ℝ := ∑ t ∈ range (ft i), ∑ e ∈ range (fne d), fs i t * fpc i d e * line (fa i) (fz i t) (fpw i e) x
theorem u1_zero (i x) : u1 i 0 x = ∑ t ∈ range (ft i), fs i t * line (fa i) (fz i t) (fnD i) x := by
  simp [u1, fne, fpc, fpw]
@[fun_prop] theorem trial_line (i A n) : Trial (line (fa i) A n) := by
  have := (Trial.gaussian ((Proper.id (E := ℝ)).sub_const A) (fa_pos i)).tempered_mul ((Tempered.id.sub (.const A)).pow n)
  --> this : Trial fun x => (x - A) ^ n * rexp (-fa i * ‖x - A‖ ^ 2)
  unfold line; /-> ⊢ Trial fun x => (x - A) ^ n * rexp (-fa i * (x - A) ^ 2) -/ simpa using this
@[fun_prop] theorem trial_u1 (i d) : Trial (u1 i d) := by unfold u1; /-> ⊢ Trial fun x => ∑ t ∈ range (ft i), ∑ e ∈ range (fne d), fs i t * fpc i d e * line (fa i) (fz i t) (fpw i e) x -/ fun_prop
@[fun_prop] theorem cd_u1 (i d) {n} : ContDiff ℝ n (u1 i d) := by unfold u1 line; /-> ⊢ ContDiff ℝ n fun x => ∑ t ∈ range (ft i), ∑ e ∈ range (fne d), fs i t * fpc i d e * ((x - fz i t) ^ fpw i e * rexp (-fa i * (x - fz i t) ^ 2)) -/ fun_prop
@[fun_prop] theorem cont_u1 (i d) : Continuous (u1 i d) := by unfold u1 line; /-> ⊢ Continuous fun x => ∑ t ∈ range (ft i), ∑ e ∈ range (fne d), fs i t * fpc i d e * ((x - fz i t) ^ fpw i e * rexp (-fa i * (x - fz i t) ^ 2)) -/ fun_prop
def du1 (i : ℕ) (x : ℝ) : ℝ := ∑ t ∈ range (ft i), fs i t * line' (fa i) (fz i t) (fnD i) x
theorem d_u1 (i x) : HasDerivAt (u1 i 0) (du1 i x) x := by
  rw [funext (u1_zero i)]
  --> ⊢ HasDerivAt (fun x => ∑ t ∈ range (ft i), fs i t * line (fa i) (fz i t) (fnD i) x) (du1 i x) x
  exact HasDerivAt.fun_sum fun t _ => (hasDerivAt_line x).const_mul _
theorem d_du1 (i x) : HasDerivAt (du1 i) (u1 i 1 x) x := by
  refine HasDerivAt.fun_sum fun t _ => ((((hasDerivAt_line x).const_mul _).fun_sub ((hasDerivAt_line x).const_mul _)).const_mul _).congr_deriv ?_
  --> t : ℕ;  x✝ : t ∈ range (ft i)
  --> ⊢ fs i t * (↑(fnD i) * line' (fa i) (fz i t) (fnD i - 1) x - 2 * fa i * line' (fa i) (fz i t) (fnD i + 1) x) = ∑ e ∈ range (fne 1), fs i t * fpc i 1 e * line (fa i) (fz i t) (fpw i e) x
  simp [fne, sum_range_succ, fpc, fpw, line']
  rcases fnD i with _ | n <;> simp <;> ring
theorem Ov1_eq (i d j c) : Ov1 i d j c = ∫ x, u1 i d x * u1 j c x := by
  simp only [u1, sum_mul]; simp only [mul_sum, mul_mul_mul_comm _ (line _ _ _ _) _ (line _ _ _ _)]
  --> ⊢ Ov1 i d j c = ∫ (x : ℝ), ∑ x_1 ∈ range (ft i), ∑ x_2 ∈ range (fne d), ∑ x_3 ∈ range (ft j), ∑ x_4 ∈ range (fne c), fs i x_1 * fpc i d x_2 * (fs j x_3 * fpc j c x_4) * (line (fa i) (fz i x_1) (fpw i x_2) x * line (fa j) (fz j x_3) (fpw j x_4) x)
  isplit
  --> ⊢ Ov1 i d j c = ∑ x ∈ range (ft i), ∑ x_1 ∈ range (fne d), ∑ x_2 ∈ range (ft j), ∑ x_3 ∈ range (fne c), fs i x * fpc i d x_1 * (fs j x_2 * fpc j c x_3) * ∫ (a : ℝ), line (fa i) (fz i x) (fpw i x_1) a * line (fa j) (fz j x_2) (fpw j x_3) a
  simp only [line_overlap (fa2 i j), Ov1]
theorem Eh_eq (i d j t s n) : Eh i d j t s n = Eraw i d j t s n := by
  unfold Eh; extract_lets r; split_ifs with h
  --> r : ℕ;  h : Ekey r 0 = i ∧ Ekey r 1 = d ∧ Ekey r 2 = j ∧ Ekey r 3 = t ∧ Ekey r 4 = s ∧ Ekey r 5 = n
  --> ⊢ Etab r = Eraw i d j t s n
  · simp only [Etab, h]
  --> r : ℕ;  h : ¬(Ekey r 0 = i ∧ Ekey r 1 = d ∧ Ekey r 2 = j ∧ Ekey r 3 = t ∧ Ekey r 4 = s ∧ Ekey r 5 = n)
  --> ⊢ Eraw i d j t s n = Eraw i d j t s n
  · rfl
theorem dens (i d j x) : u1 i d x * u1 j 0 x = ∑ t ∈ range (ft i), ∑ s ∈ range (ft j), ∑ n ∈ range (Deg i d j),
    Eh i d j t s n * D n (fa i + fa j) (Pc i j t s - x) := by
  rw [u1_zero, u1, sum_mul_sum]; sc; sc
  --> x✝² : x✝³ ∈ range (ft i);  x✝ : x✝¹ ∈ range (ft j)
  --> ⊢ (∑ e ∈ range (fne d), fs i x✝³ * fpc i d e * line (fa i) (fz i x✝³) (fpw i e) x) * (fs j x✝¹ * line (fa j) (fz j x✝¹) (fnD j) x) = ∑ n ∈ range (Deg i d j), Eh i d j x✝³ x✝¹ n * D n (fa i + fa j) (Pc i j x✝³ x✝¹ - x)
  simp only [Eh_eq, Eraw, sum_mul]; rw [sum_comm]
  --> ⊢ ∑ i_1 ∈ range (fne d), fs i x✝³ * fpc i d i_1 * line (fa i) (fz i x✝³) (fpw i i_1) x * … = ∑ y ∈ range (fne d), ∑ x_1 ∈ range (Deg i d j), fs i x✝³ * fpc i d y * fs j x✝¹ * qm_product (fa i) (fz i x✝³) (fpw i y) (fa j) (fz j x✝¹) (fnD j) x_1 * D x_1 (fa i + fa j) (Pc i j x✝³ x✝¹ - x)
  refine sum_congr rfl fun e he => ?_
  --> e : ℕ;  he : e ∈ range (fne d)
  --> ⊢ fs i x✝³ * fpc i d e * line (fa i) (fz i x✝³) (fpw i e) x * … = ∑ x_1 ∈ range (Deg i d j), fs i x✝³ * fpc i d e * fs j x✝¹ * qm_product (fa i) (fz i x✝³) (fpw i e) (fa j) (fz j x✝¹) (fnD j) x_1 * …
  rw [mul_mul_mul_comm, line_mul (fa2 i j).ne', mul_sum]
  --> ⊢ ∑ i_1 ∈ range (fpw i e + fnD j + 1), fs i x✝³ * fpc i d e * fs j x✝¹ * (qm_product (fa i) (fz i x✝³) (fpw i e) (fa j) (fz j x✝¹) (fnD j) i_1 * D i_1 (fa i + fa j) ((fa i * fz i x✝³ + fa j * fz j x✝¹) / (fa i + fa j) - x)) = …
  rw [sum_subset (s₂ := range (Deg i d j))]
  --> ⊢ ∑ x_1 ∈ range (Deg i d j), fs i x✝³ * fpc i d e * fs j x✝¹ * (… * D x_1 (fa i + fa j) ((fa i * fz i x✝³ + fa j * fz j x✝¹) / (fa i + fa j) - x)) = ∑ x_1 ∈ range (Deg i d j), fs i x✝³ * fpc i d e * fs j x✝¹ * qm_product (fa i) (fz i x✝³) (fpw i e) (fa j) (fz j x✝¹) (fnD j) x_1 * …
  · sc; unfold Pc; ring
  --> ⊢ range (fpw i e + fnD j + 1) ⊆ range (Deg i d j)
  · apply range_mono; unfold Deg fpw; unfold fne at *; /-> he : e ∈ range (if d = 0 then 1 else 3)  ⊢ (if e = 0 then fnD i else if e = 1 then fnD i + 2 else fnD i - 2) + fnD j + 1 ≤ fnD i + fnD j + if d = 0 then 1 else 3 -/ grind
  --> ⊢ ∀ x_1 ∈ range (Deg i d j), x_1 ∉ range (fpw i e + fnD j + 1) → fs i x✝³ * fpc i d e * fs j x✝¹ * (… * D x_1 (fa i + fa j) ((fa i * fz i x✝³ + fa j * fz j x✝¹) / (fa i + fa j) - x)) = 0
  · intro n _ h; rw [qm_product_eq_zero (by simpa using h)]; /-> n : ℕ;  a✝ : n ∈ range (Deg i d j);  h : n ∉ range (fpw i e + fnD j + 1)  ⊢ fs i x✝³ * fpc i d e * fs j x✝¹ * (0 * D n (fa i + fa j) …) = 0 -/ simp
theorem Gdl_eq (p x : ℝ) (n t) : Gdl n (t+1) (-p + -p) ((-p + -p) * x) (qm_gauss_derivative (t+1) p x) (qm_gauss_derivative t p x) = qm_gauss_derivative (t+1+n) p x := by
  induction n generalizing t with
  --> ⊢ Gdl 0 (t + 1) (-p + -p) ((-p + -p) * x) (qm_gauss_derivative (t + 1) p x) (qm_gauss_derivative t p x) = qm_gauss_derivative (t + 1 + 0) p x
  | zero => rw [Gdl]; /-> ⊢ (if 0 = 0 then qm_gauss_derivative (t + 1) p x else Gdl (0 - 1) (t + 1 + 1) (-p + -p) ((-p + -p) * x) ((-p + -p) * x * qm_gauss_derivative (t + 1) p x + (-p + -p) * ↑(t + 1) * qm_gauss_derivative t p x) (qm_gauss_derivative (t + 1) p x)) = qm_gauss_derivative (t + 1 + 0) p x -/ simp
  | succ n ih =>
    --> ih : ∀ (t : ℕ), Gdl n (t + 1) (-p + -p) ((-p + -p) * x) (qm_gauss_derivative (t + 1) p x) (qm_gauss_derivative t p x) = qm_gauss_derivative (t + 1 + n) p x
    --> ⊢ Gdl (n + 1) (t + 1) (-p + -p) ((-p + -p) * x) (qm_gauss_derivative (t + 1) p x) (qm_gauss_derivative t p x) = qm_gauss_derivative (t + 1 + (n + 1)) p x
    rw [Gdl, if_neg (by omega), show t+1+(n+1) = t+1+1+n by omega, ← ih]
    --> ⊢ Gdl (n + 1 - 1) (t + 1 + 1) (-p + -p) ((-p + -p) * x) ((-p + -p) * x * qm_gauss_derivative (t + 1) p x + (-p + -p) * ↑(t + 1) * qm_gauss_derivative t p x) (qm_gauss_derivative (t + 1) p x) = Gdl n (t + 1 + 1) (-p + -p) ((-p + -p) * x) (qm_gauss_derivative (t + 1 + 1) p x) (qm_gauss_derivative (t + 1) p x)
    congr 1
    --> ⊢ … + … = qm_gauss_derivative (t + 1 + 1) p x
    conv_rhs => rw [qm_gauss_derivative]
    --> ⊢ … = if t + 1 + 1 = 0 then 1 else -2 * p * if t + 1 + 1 = 1 then x else x * qm_gauss_derivative (t + 1 + 1 - 1) p x + ↑(t + 1 + 1 - 1) * qm_gauss_derivative (t + 1 + 1 - 2) p x
    simp; /-> ⊢ … + (-p + -p) * (↑t + 1) * qm_gauss_derivative t p x = -(2 * p * (x * qm_gauss_derivative (t + 1) p x + (↑t + 1) * qm_gauss_derivative t p x)) -/ ring
theorem Gd_eq (p x : ℝ) (n) : D n p x = exp (-p * (x*x)) * Gd n (-p + -p) ((-p + -p) * x) := by
  rw [D, mul_comm, sq]; congr 1
  --> ⊢ qm_gauss_derivative n p x = Gd n (-p + -p) ((-p + -p) * x)
  rcases n with _ | n
  --> ⊢ qm_gauss_derivative 0 p x = Gd 0 (-p + -p) ((-p + -p) * x)
  · rw [qm_gauss_derivative]; /-> ⊢ (if 0 = 0 then 1 else -2 * p * if 0 = 1 then x else x * qm_gauss_derivative (0 - 1) p x + ↑(0 - 1) * qm_gauss_derivative (0 - 2) p x) = Gd 0 (-p + -p) ((-p + -p) * x) -/ simp [Gd]
  --> ⊢ qm_gauss_derivative (n + 1) p x = Gd (n + 1) (-p + -p) ((-p + -p) * x)
  · rw [Gd, if_neg (by omega), Nat.add_sub_cancel, show n+1 = 0+1+n by omega, ← Gdl_eq]
    --> ⊢ Gdl n (0 + 1) (-p + -p) ((-p + -p) * x) (qm_gauss_derivative (0 + 1) p x) (qm_gauss_derivative 0 p x) = Gdl n 1 (-p + -p) ((-p + -p) * x) ((-p + -p) * x) 1
    congr 1 <;> rw [qm_gauss_derivative] <;> simp; /-> ⊢ -(2 * p * x) = (-p + -p) * x -/ ring
theorem Hsum_eq (i d j t s g x) : Hsum i d j t s (-g) x = ∑ n ∈ range (Deg i d j), Eh i d j t s n * D n g x := by
  simp only [Hsum, Gd_eq, Hs2]; split_ifs with h
  --> h : Deg i d j = 1
  --> ⊢ rexp (-g * (x * x)) * Eh i d j t s 0 = ∑ x_1 ∈ range (Deg i d j), Eh i d j t s x_1 * (rexp (-g * (x * x)) * Gd x_1 (-g + -g) ((-g + -g) * x))
  · simp [h, Gd, mul_comm]
  --> h : ¬Deg i d j = 1
  --> ⊢ rexp (-g * (x * x)) * ∑ n ∈ range (Deg i d j), Eh i d j t s n * Gd n (-g + -g) ((-g + -g) * x) = ∑ x_1 ∈ range (Deg i d j), Eh i d j t s x_1 * (rexp (-g * (x * x)) * Gd x_1 (-g + -g) ((-g + -g) * x))
  · rw [mul_sum]; sc; /-> x✝ : x✝¹ ∈ range (Deg i d j)  ⊢ rexp (-g * (x * x)) * (Eh i d j t s x✝¹ * Gd x✝¹ (-g + -g) ((-g + -g) * x)) = Eh i d j t s x✝¹ * (rexp (-g * (x * x)) * Gd x✝¹ (-g + -g) ((-g + -g) * x)) -/ ring
theorem int_D (i j n o P C) {b} (hb : 0 ≤ b) : Integrable fun x => D n (fa i + fa j) (P - x) * D o b (x - C) := by
  have h1 := trial_D (fa2 i j) n
  --> h1 : Trial fun x => D n (fa i + fa j) x
  have h2 : Tempered fun x => D o b (P - x - C) := (tempered_D hb o).comp (by fun_prop)
  simpa [mul_comm] using (h1.tempered_mul h2).integrable.comp_sub_left P
theorem int_uD (i d j o C) {b} (hb : 0 ≤ b) : Integrable fun x => u1 i d x * u1 j 0 x * D o b (x - C) := by
  simp only [dens, sum_mul, mul_assoc]
  --> ⊢ Integrable (fun x => ∑ x_1 ∈ range (ft i), ∑ x_2 ∈ range (ft j), ∑ x_3 ∈ range (Deg i d j), Eh i d j x_1 x_2 x_3 * (D x_3 (fa i + fa j) (Pc i j x_1 x_2 - x) * D o b (x - C))) volume
  exact integrable_finsetSum _ fun _ _ => integrable_finsetSum _ fun _ _ => integrable_finsetSum _ fun _ _ => (int_D _ _ _ _ _ _ hb).const_mul _
theorem isum3 {X} [MeasureSpace X] (a b c : ℕ) (k : ℕ → ℕ → ℕ → ℝ) (f : ℕ → ℕ → ℕ → X → ℝ) (h : ∀ t s n, Integrable (f t s n)) :
    ∫ x, ∑ t ∈ range a, ∑ s ∈ range b, ∑ n ∈ range c, k t s n * f t s n x = ∑ t ∈ range a, ∑ s ∈ range b, ∑ n ∈ range c, k t s n * ∫ x, f t s n x := by
  simp only [← sum_product']
  --> ⊢ ∫ (x : X), ∑ x_1 ∈ range a ×ˢ range b ×ˢ range c, k x_1.1 x_1.2.1 x_1.2.2 * f x_1.1 x_1.2.1 x_1.2.2 x = ∑ x ∈ range a ×ˢ range b ×ˢ range c, k x.1 x.2.1 x.2.2 * ∫ (x_1 : X), f x.1 x.2.1 x.2.2 x_1
  rw [integral_finsetSum _ fun _ _ => (h _ _ _).const_mul _]; /-> ⊢ ∑ i ∈ range a ×ˢ range b ×ˢ range c, ∫ (a : X), k i.1 i.2.1 i.2.2 * f i.1 i.2.1 i.2.2 a = … -/ simp only [integral_const_mul]
theorem uD (i d j o C) {b} (hb : 0 ≤ b) : ∫ x, u1 i d x * u1 j 0 x * D o b (x - C) = ∑ t ∈ range (ft i), ∑ s ∈ range (ft j), ∑ n ∈ range (Deg i d j),
    Eh i d j t s n * (√(π / (fa i + fa j + b)) * D (n+o) ((fa i + fa j) * b / (fa i + fa j + b)) (Pc i j t s - C)) := by
  simp only [dens, sum_mul, mul_assoc]
  --> ⊢ ∫ (x : ℝ), ∑ x_1 ∈ range (ft i), ∑ x_2 ∈ range (ft j), ∑ x_3 ∈ range (Deg i d j), Eh i d j x_1 x_2 x_3 * (D x_3 (fa i + fa j) (Pc i j x_1 x_2 - x) * D o b (x - C)) = …
  rw [isum3 _ _ _ _ _ fun _ _ _ => int_D _ _ _ _ _ _ hb]
  --> ⊢ ∑ t ∈ range (ft i), ∑ s ∈ range (ft j), ∑ n ∈ range (Deg i d j), Eh i d j t s n * ∫ (x : ℝ), D n (fa i + fa j) (Pc i j t s - x) * D o b (x - C) = …
  simp only [integral_D_mul_D (fa2 i j) hb]
theorem Wg1_eq (i j d c) {b} (hb : 0 ≤ b) : Wg1 i j d b c = ∫ x, u1 i d x * u1 j 0 x * exp (-b * (x - c)^2) := by
  simp only [← D_zero, uD _ _ _ _ _ hb, Wg1, Hsum_eq, mul_sum, add_zero]; sc; sc; sc; /-> x✝⁴ : x✝⁵ ∈ range (ft i);  x✝² : x✝³ ∈ range (ft j);  x✝ : x✝¹ ∈ range (Deg i d j)  ⊢ √(π / (fa i + fa j + b)) * (Eh i d j x✝⁵ x✝³ x✝¹ * D x✝¹ ((fa i + fa j) * b / (fa i + fa j + b)) (Pc i j x✝⁵ x✝³ - c)) = Eh i d j x✝⁵ x✝³ x✝¹ * (√(π / (fa i + fa j + b)) * D x✝¹ ((fa i + fa j) * b / (fa i + fa j + b)) (Pc i j x✝⁵ x✝³ - c)) -/ ring
def e1 (i j k l : ℕ) (b : ℝ) : ℝ := ∫ x, ∫ y, u1 i 0 x * u1 j 0 x * (u1 k 0 y * u1 l 0 y) * exp (-b * (x - y)^2)
theorem Er1_eq (i j k l) {b} (hb : 0 ≤ b) : Er1 i j k l b = e1 i j k l b := by
  have hh : 0 ≤ (fa k + fa l) * b / (fa k + fa l + b) := by have := fa2 k l; /-> this : 0 < fa k + fa l -/ positivity
  have A (x) : ∫ y, u1 i 0 x * u1 j 0 x * (u1 k 0 y * u1 l 0 y) * exp (-b * (x - y)^2) = ∑ t ∈ range (ft k), ∑ s ∈ range (ft l), ∑ n ∈ range (Deg k 0 l),
      (if n % 2 = 0 then Eh k 0 l t s n else -Eh k 0 l t s n) * √(π / (fa k + fa l + b)) * (u1 i 0 x * u1 j 0 x * D n ((fa k + fa l) * b / (fa k + fa l + b)) (x - Pc k l t s)) := by
    simp only [mul_assoc (u1 i 0 x * _), integral_const_mul, sub_sq_comm x, ← D_zero, uD _ _ _ _ _ hb, mul_sum, add_zero]
    --> ⊢ ∑ x_1 ∈ range (ft k), ∑ x_2 ∈ range (ft l), ∑ i_1 ∈ range (Deg k 0 l), u1 i 0 x * u1 j 0 x * (Eh k 0 l x_1 x_2 i_1 * (√(π / (fa k + fa l + b)) * D i_1 … (Pc k l x_1 x_2 - x))) = ∑ t ∈ range (ft k), ∑ s ∈ range (ft l), ∑ n ∈ range (Deg k 0 l), (if n % 2 = 0 then Eh k 0 l t s n else -Eh k 0 l t s n) * √(π / (fa k + fa l + b)) * (u1 i 0 x * u1 j 0 x * D n ((fa k + fa l) * b / (fa k + fa l + b)) (x - Pc k l t s))
    sc; sc; refine sum_congr rfl fun n _ => ?_
    --> x✝³ : x✝⁴ ∈ range (ft k);  x✝¹ : x✝² ∈ range (ft l);  n : ℕ;  x✝ : n ∈ range (Deg k 0 l)
    --> ⊢ u1 i 0 x * u1 j 0 x * (Eh k 0 l x✝⁴ x✝² n * (√(π / (fa k + fa l + b)) * D n … (Pc k l x✝⁴ x✝² - x))) = (if n % 2 = 0 then Eh k 0 l x✝⁴ x✝² n else -Eh k 0 l x✝⁴ x✝² n) * √(π / (fa k + fa l + b)) * (u1 i 0 x * u1 j 0 x * D n … (x - Pc k l x✝⁴ x✝²))
    rw [← neg_sub x, D_neg, neg_one_pow_eq_pow_mod_two]
    --> ⊢ u1 i 0 x * u1 j 0 x * (Eh k 0 l x✝⁴ x✝² n * (√(π / (fa k + fa l + b)) * ((-1) ^ (n % 2) * …))) = (if n % 2 = 0 then Eh k 0 l x✝⁴ x✝² n else -Eh k 0 l x✝⁴ x✝² n) * √(π / (fa k + fa l + b)) * (u1 i 0 x * u1 j 0 x * D n ((fa k + fa l) * b / (fa k + fa l + b)) (x - Pc k l x✝⁴ x✝²))
    rcases Nat.mod_two_eq_zero_or_one n with h | h <;> simp [h] <;> ring
  simp only [e1, A]
  --> ⊢ Er1 i j k l b = ∫ (x : ℝ), ∑ t ∈ range (ft k), ∑ s ∈ range (ft l), ∑ n ∈ range (Deg k 0 l), (if n % 2 = 0 then Eh k 0 l t s n else -Eh k 0 l t s n) * √(π / (fa k + fa l + b)) * (u1 i 0 x * u1 j 0 x * D n ((fa k + fa l) * b / (fa k + fa l + b)) (x - Pc k l t s))
  rw [isum3 _ _ _ _ _ fun _ _ _ => int_uD _ _ _ _ _ hh]
  --> ⊢ Er1 i j k l b = ∑ t ∈ range (ft k), ∑ s ∈ range (ft l), ∑ n ∈ range (Deg k 0 l), … * ∫ (x : ℝ), u1 i 0 x * u1 j 0 x * …
  simp only [uD _ _ _ _ _ hh]
  simp only [Er1, Gd_eq, mul_sum]
  simp only [← sum_product']
  refine sum_nbij' (fun (t,s,u,v,n,o) => (u,v,o,t,s,n)) (fun (u,v,o,t,s,n) => (t,s,u,v,n,o)) (by simp +contextual) (by simp +contextual) (by simp) (by simp) ?_
  rintro ⟨t,s,u,v,n,o⟩ _; dsimp only; /-> t s u v n o : ℕ;  a✝ : (t, s, u, v, n, o) ∈ range (ft i) ×ˢ range (ft j) ×ˢ range (ft k) ×ˢ range (ft l) ×ˢ range (Deg i 0 j) ×ˢ range (Deg k 0 l)  ⊢ (long) -/ ac_rfl
structure Sym8 (F : ℕ → ℕ → ℕ → ℕ → ℝ) : Prop where
  a : ∀ i j k l, F i j k l = F j i k l
  b : ∀ i j k l, F i j k l = F k l i j
theorem e1_sym {b} (hb : 0 ≤ b) : Sym8 (e1 · · · · b) := by
  refine ⟨fun i j k l => by simp only [e1, mul_comm (u1 i 0 _)], fun i j k l => ?_⟩
  --> i j k l : ℕ  ⊢ e1 i j k l b = e1 k l i j b
  unfold e1; rw [integral_integral_swap]
  --> ⊢ ∫ (y : ℝ) (x : ℝ), u1 i 0 x * u1 j 0 x * (u1 k 0 y * u1 l 0 y) * rexp (-b * (x - y) ^ 2) = ∫ (x : ℝ) (y : ℝ), u1 k 0 x * u1 l 0 x * (u1 i 0 y * u1 j 0 y) * rexp (-b * (x - y) ^ 2)
  · congr! 4 with x y; rw [sub_sq_comm]; /-> x y : ℝ  ⊢ u1 i 0 y * u1 j 0 y * (u1 k 0 x * u1 l 0 x) * rexp (-b * (x - y) ^ 2) = … -/ ring
  --> ⊢ Integrable (Function.uncurry fun x y => u1 i 0 x * u1 j 0 x * (u1 k 0 y * u1 l 0 y) * rexp (-b * (x - y) ^ 2)) (volume.prod volume)
  · have h (i j) : Integrable fun x => u1 i 0 x * u1 j 0 x := by fun_prop
    refine ((h i j).mul_prod (h k l)).mul_bdd (c := 1) (Continuous.aestronglyMeasurable (by fun_prop)) (.of_forall fun x => ?_)
    --> x : ℝ × ℝ  ⊢ ‖rexp (-b * (x.1 - x.2) ^ 2)‖ ≤ 1
    simp; /-> ⊢ 0 ≤ b * (x.1 - x.2) ^ 2 -/ positivity
theorem u1_par {i p} (h : Par1 i = p % 2) (d x) : u1 i d (-x) = (-1)^p * u1 i d x := by
  have L (a A n) : line a A n (-x) = (-1)^n * line a (-A) n x := by
    unfold line; rw [show -x - A = -(x - -A) by ring, neg_sq, neg_pow]; /-> ⊢ (-1) ^ n * (x - -A) ^ n * rexp (-a * (x - -A) ^ 2) = (-1) ^ n * ((x - -A) ^ n * rexp (-a * (x - -A) ^ 2)) -/ ring
  have P (e) (A B : ℝ) (hd : e ∈ range (fne d)) : A * fpc i d e * ((-1)^(fpw i e) * B) = A * fpc i d e * ((-1)^(fnD i) * B) := by
    unfold fpw; split_ifs with h1 h2
    --> h1 : e = 0  ⊢ A * fpc i d e * ((-1) ^ fnD i * B) = A * fpc i d e * ((-1) ^ fnD i * B)
    · rfl
    --> h1 : ¬e = 0;  h2 : e = 1
    --> ⊢ A * fpc i d e * ((-1) ^ (fnD i + 2) * B) = A * fpc i d e * ((-1) ^ fnD i * B)
    · ring
    --> h1 : ¬e = 0;  h2 : ¬e = 1
    --> ⊢ A * fpc i d e * ((-1) ^ (fnD i - 2) * B) = A * fpc i d e * ((-1) ^ fnD i * B)
    · have : d ≠ 0 := by rintro rfl; /-> hd : e ∈ range (fne 0)  ⊢ False -/ simp [fne, h1] at hd
      simp only [fpc, this, h1, h2, if_false]
      --> ⊢ A * (↑(fnD i) * (↑(fnD i) - 1)) * ((-1) ^ (fnD i - 2) * B) = A * (↑(fnD i) * (↑(fnD i) - 1)) * ((-1) ^ fnD i * B)
      rcases fnD i with _ | _ | n <;> simp [pow_succ]
  unfold u1; simp +contextual only [L, P]
  --> ⊢ ∑ x_1 ∈ range (ft i), ∑ x_2 ∈ range (fne d), fs i x_1 * fpc i d x_2 * ((-1) ^ fnD i * line (fa i) (-fz i x_1) (fpw i x_2) x) = (-1) ^ p * ∑ t ∈ range (ft i), ∑ e ∈ range (fne d), fs i t * fpc i d e * line (fa i) (fz i t) (fpw i e) x
  rw [sum_comm, sum_comm (s := range (ft i)), mul_sum]; sc
  --> x✝ : x✝¹ ∈ range (fne d)
  --> ⊢ ∑ x_1 ∈ range (ft i), fs i x_1 * fpc i d x✝¹ * ((-1) ^ fnD i * line (fa i) (-fz i x_1) (fpw i x✝¹) x) = (-1) ^ p * ∑ x_1 ∈ range (ft i), fs i x_1 * fpc i d x✝¹ * line (fa i) (fz i x_1) (fpw i x✝¹) x
  unfold Par1 at h; rw [neg_one_pow_eq_pow_mod_two p]
  --> h : (if ftD i ≠ 0 then fpD i % 2 else if fzD i = 0 then fnD i % 2 else 2) = p % 2
  --> ⊢ … = (-1) ^ (p % 2) * …
  split_ifs at h with h1 h2
  --> h1 : ftD i ≠ 0;  h : fpD i % 2 = p % 2
  · rw [← h, ← neg_one_pow_eq_pow_mod_two]
    --> ⊢ … = (-1) ^ fpD i * …
    simp [ft, h1, sum_range_succ, fs, fz, pow_add]
    --> ⊢ fpc i d x✝¹ * ((-1) ^ fnD i * line (fa i) (-fzD i) (fpw i x✝¹) x) + (-1) ^ fnD i * (-1) ^ fpD i * fpc i d x✝¹ * ((-1) ^ fnD i * line (fa i) (fzD i) (fpw i x✝¹) x) = (-1) ^ fpD i * (fpc i d x✝¹ * line (fa i) (fzD i) (fpw i x✝¹) x + (-1) ^ fnD i * (-1) ^ fpD i * fpc i d x✝¹ * line (fa i) (-fzD i) (fpw i x✝¹) x)
    rcases neg_one_pow_eq_or ℝ (fnD i) with h | h <;> rcases neg_one_pow_eq_or ℝ (fpD i) with h' | h' <;> rw [h, h'] <;> ring
  --> h1 : ¬ftD i ≠ 0;  h2 : fzD i = 0;  h : fnD i % 2 = p % 2
  · rw [← h, ← neg_one_pow_eq_pow_mod_two]
    --> ⊢ … = (-1) ^ fnD i * …
    simp [ft, not_not.1 h1, fs, fz, h2]; /-> ⊢ fpc i d x✝¹ * ((-1) ^ fnD i * line (fa i) 0 (fpw i x✝¹) x) = (-1) ^ fnD i * (fpc i d x✝¹ * line (fa i) 0 (fpw i x✝¹) x) -/ ring
  --> h1 : ¬ftD i ≠ 0;  h2 : ¬fzD i = 0;  h : 2 = p % 2
  · omega

def pr (i d : ℕ → ℕ) (x : Space) : ℝ := ∏ k : Fin 3, u1 (i k) (d k) (x k)
abbrev p0 (i : ℕ → ℕ) := pr i fun _ => 0
theorem trial_lines (a A : Fin 3 → ℝ) (n : Fin 3 → ℕ) (h : ∀ k, 0 < a k) : Trial fun x : Space => ∏ k, line (a k) (A k) (n k) (x k) := by
  obtain ⟨m, hm⟩ := Finite.exists_min a
  --> m : Fin 3;  hm : ∀ (x : Fin 3), a m ≤ a x
  have := (trial_gto (A := .toLp 2 A) (l := n) (h m)).tempered_mul (Tempered.prod univ fun k _ => (((Tempered.id (E := Space)).coord k).sub (.const (A k))).gaussian (sub_nonneg.2 (hm k)))
  --> this : Trial fun x => (∏ i, rexp (-(a i - a m) * ‖x.ofLp i - A i‖ ^ 2)) * gto (a m) (WithLp.toLp 2 A) n x
  convert this using 2 with x
  --> x : Space  ⊢ … = (∏ i, rexp (-(a i - a m) * ‖x.ofLp i - A i‖ ^ 2)) * gto (a m) (WithLp.toLp 2 A) n x
  simp only [gto_eq_prod, ← prod_mul_distrib, line]
  --> ⊢ ∏ k, (x.ofLp k - A k) ^ n k * rexp (-a k * (x.ofLp k - A k) ^ 2) = ∏ x_1, rexp (-(a x_1 - a m) * ‖x.ofLp x_1 - A x_1‖ ^ 2) * ((x.ofLp x_1 - A x_1) ^ n x_1 * rexp (-a m * (x.ofLp x_1 - A x_1) ^ 2))
  refine prod_congr rfl fun k _ => ?_
  --> k : Fin 3;  x✝ : k ∈ univ
  --> ⊢ … = rexp (-(a k - a m) * ‖x.ofLp k - A k‖ ^ 2) * ((x.ofLp k - A k) ^ n k * rexp (-a m * (x.ofLp k - A k) ^ 2))
  rw [mul_left_comm, ← exp_add]; simp; left; /-> ⊢ -(a k * (x.ofLp k - A k) ^ 2) = (a m - a k) * (x.ofLp k - A k) ^ 2 + -(a m * (x.ofLp k - A k) ^ 2) -/ ring
@[fun_prop] theorem trial_pr (i d) : Trial (pr i d) := by
  unfold pr u1; simp only [← sum_product', prod_univ_sum, prod_mul_distrib]
  --> ⊢ Trial fun x => ∑ x_1 ∈ Fintype.piFinset fun i_1 => range (ft (i ↑i_1)) ×ˢ range (fne (d ↑i_1)), ((∏ x, fs (i ↑x) (x_1 x).1) * ∏ x, fpc (i ↑x) (d ↑x) (x_1 x).2) * ∏ x_2, line (fa (i ↑x_2)) (fz (i ↑x_2) (x_1 x_2).1) (fpw (i ↑x_2) (x_1 x_2).2) (x.ofLp x_2)
  exact Trial.sum _ fun _ _ => (trial_lines _ _ _ fun _ => fa_pos _).const_mul _
@[fun_prop] theorem cd_pr (i d) {n} : ContDiff ℝ n (pr i d) := by
  unfold pr; simp only [Fin.prod_univ_three]; /-> ⊢ ContDiff ℝ n fun x => u1 (i ↑0) (d ↑0) (x.ofLp 0) * u1 (i ↑1) (d ↑1) (x.ofLp 1) * u1 (i ↑2) (d ↑2) (x.ofLp 2) -/ fun_prop
def dl (a k : ℕ) : ℕ := if k = a then 1 else 0
theorem lap_pr (i x) : lap (p0 i) x = ∑ a ∈ range 3, pr i (dl a) x := by
  rw [sum_range]; refine sum_congr rfl fun k _ => ?_
  --> k : Fin 3;  x✝ : k ∈ univ  ⊢ pd (unit k) (pd (unit k) (p0 i)) x = pr i (dl ↑k) x
  have h1 : pd (unit k) (p0 i) = fun x => ∏ j : Fin 3, (if j = k then du1 (i j) else u1 (i j) 0) (x j) := by
    ext x; unfold p0 pr; rw [pd_prod_coord (fun j => d_u1 (i j))]; /-> ⊢ (∏ j, if j = k then du1 (i ↑j) (x.ofLp j) else u1 (i ↑j) 0 (x.ofLp j)) = … -/ simp only [ite_apply]
  rw [h1, pd_prod_coord (f' := fun j => if j = k then u1 (i j) 1 else du1 (i j))]
  --> ⊢ (∏ j, if j = k then (if j = k then u1 (i ↑j) 1 else du1 (i ↑j)) (x.ofLp j) else (if j = k then du1 (i ↑j) else u1 (i ↑j) 0) (x.ofLp j)) = pr i (dl ↑k) x
  · refine prod_congr rfl fun j _ => ?_
    --> j : Fin 3;  x✝ : j ∈ univ  ⊢ (if j = k then … else …) = u1 (i ↑j) (dl ↑k ↑j) (x.ofLp j)
    by_cases h : j = k <;> simp [h, dl, Fin.val_inj]
  --> ⊢ ∀ (j : Fin 3) (x : ℝ), HasDerivAt (if j = k then du1 (i ↑j) else u1 (i ↑j) 0) ((if j = k then u1 (i ↑j) 1 else du1 (i ↑j)) x) x
  · intro j x; split_ifs; /-> j : Fin 3;  x : ℝ;  h✝ : j = k  ⊢ HasDerivAt (du1 (i ↑j)) (u1 (i ↑j) 1 x) x -/ exacts [d_du1 _ _, d_u1 _ _]
theorem kin_pr (i) {u} (hu : Trial u) : form₁ (fun _ => 0) (p0 i) u = -(1/2) * ∑ a ∈ range 3, ∫ x, pr i (dl a) x * u x := by
  rw [green₁ (h := fun x => -(1/2) * ∑ a ∈ range 3, pr i (dl a) x) [] (by fun_prop) (by fun_prop) hu (by fun_prop) (fun _ _ => (cd_pr _ _).contDiffAt) (fun x _ => by rw [lap_pr]; /-> x : Space;  x✝ : x ∉ []  ⊢ (-∑ a ∈ range 3, pr i (dl a) x) / 2 + 0 * pr i (fun x => 0) x = -(1 / 2) * ∑ a ∈ range 3, pr i (dl a) x -/ ring)]
  --> ⊢ ∫ (x : Space), (-(1 / 2) * ∑ a ∈ range 3, pr i (dl a) x) * u x = …
  simp only [mul_assoc, sum_mul]; /-> ⊢ ∫ (x : Space), -(1 / 2) * ∑ i_1 ∈ range 3, pr i (dl i_1) x * u x = … -/ isplit
theorem pr_w (i d j c) (w : ℕ → ℝ → ℝ) : ∫ x : Space, pr i d x * pr j c x * ∏ k : Fin 3, w k (x k) = ∏ k ∈ range 3, ∫ x, u1 (i k) (d k) x * u1 (j k) (c k) x * w k x := by
  rw [prod_range, ← integral_prod_coord]; /-> ⊢ … = ∫ (x : Space), ∏ k, u1 (i ↑k) (d ↑k) (x.ofLp k) * u1 (j ↑k) (c ↑k) (x.ofLp k) * w (↑k) (x.ofLp k) -/ simp only [pr, prod_mul_distrib]
theorem pr_ov (i d j c) : ∫ x, pr i d x * pr j c x = ∏ k ∈ range 3, Ov1 (i k) (d k) (j k) (c k) := by
  simpa [Ov1_eq] using pr_w i d j c fun _ _ => 1

def rf (k : Fin 3) : Space ≃ₗᵢ[ℝ] Space := LinearIsometryEquiv.piLpCongrRight 2 fun j => if j = k then .neg ℝ else .refl ℝ ℝ
@[simp] theorem rf_apply (k x j) : rf k x j = if j = k then -x j else x j := by
  by_cases h : j = k <;> simp [rf, h]
theorem int_rf (k) (f : Space → ℝ) : ∫ x, f (rf k x) = ∫ x, f x := (rf k).measurePreserving.integral_comp (rf k).toHomeomorph.measurableEmbedding f
def Par (k : Fin 3) (p : ℕ) (f : Space → ℝ) : Prop := ∀ x, f (rf k x) = (-1)^p * f x
theorem par_pr {i : ℕ → ℕ} {k : Fin 3} {p} (h : Par1 (i k) = p % 2) (d) : Par k p (pr i d) := by
  intro x; have := u1_par h
  --> x : Space;  this : ∀ (d : ℕ) (x : ℝ), u1 (i ↑k) d (-x) = (-1) ^ p * u1 (i ↑k) d x
  --> ⊢ pr i d ((rf k) x) = (-1) ^ p * pr i d x
  fin_cases k <;> simp at this <;> simp [pr, Fin.prod_univ_three, this] <;> ring
theorem Par.mul {k p f} (h : Par k p f) (c : ℝ) : Par k p fun x => c * f x := fun x => by simp only [h x]; /-> ⊢ c * ((-1) ^ p * f x) = (-1) ^ p * (c * f x) -/ ring
theorem Par.add {k p f g} (h : Par k p f) (h' : Par k p g) : Par k p fun x => f x + g x := fun x => by simp only [h x, h' x]; /-> ⊢ (-1) ^ p * f x + (-1) ^ p * g x = (-1) ^ p * (f x + g x) -/ ring
theorem Par.sum {k p n} {f : ℕ → Space → ℝ} (h : ∀ i < n, Par k p (f i)) : Par k p fun x => ∑ i ∈ range n, f i x := fun x => by
  --> ⊢ (fun x => ∑ i ∈ range n, f i x) ((rf k) x) = (-1) ^ p * (fun x => ∑ i ∈ range n, f i x) x
  rw [mul_sum]; /-> ⊢ (fun x => ∑ i ∈ range n, f i x) ((rf k) x) = ∑ i ∈ range n, (-1) ^ p * f i x -/ exact sum_congr rfl fun i hi => h i (mem_range.1 hi) x
theorem Par.orth {k p q f g} (h : Par k p f) (h' : Par k q g) (n : p % 2 ≠ q % 2) : ∫ x, f x * g x = 0 := by
  have := int_rf k fun x => f x * g x
  --> this : ∫ (x : Space), f ((rf k) x) * g ((rf k) x) = ∫ (x : Space), f x * g x
  simp only [h _, h' _, mul_mul_mul_comm _ (f _), ← pow_add, integral_const_mul, (Nat.odd_iff.2 (by omega) : Odd (p+q)).neg_one_pow] at this
  --> this : -1 * ∫ (a : Space), f a * g a = ∫ (x : Space), f x * g x
  linarith
def gs (n : ℕ) (c b : ℕ → ℝ) (r : ℝ) : ℝ := ∑ k ∈ range n, c k * exp (-|b k| * r^2)
theorem slow_gs {E} [NormedAddCommGroup E] [NormedSpace ℝ E] [MeasurableSpace E] [BorelSpace E] (n c b) {f : E → ℝ} (hf : Continuous f) : Slow fun x => gs n c b (f x) := by
  refine Slow.of_bounded (Continuous.measurable (by unfold gs; fun_prop)) (C := ∑ k ∈ range n, |c k|) fun x => (abs_sum_le_sum_abs _ _).trans (sum_le_sum fun k _ => ?_)
  --> x : E;  k : ℕ;  x✝ : k ∈ range n  ⊢ |c k * rexp (-|b k| * f x ^ 2)| ≤ |c k|
  rw [abs_mul]; apply mul_le_of_le_one_right (abs_nonneg _); simp; /-> ⊢ 0 ≤ |b k| * f x ^ 2 -/ positivity
attribute [fun_prop] slow_gs
end BH
end
end

-- Module Rad
def Rad.Facts : Prop :=
  (((0 : ℝ) < (Numerics.«Ueps»)) ∧ ((∀ «a» : ℕ, «a» < (3 : ℕ) → (((0 : ℝ) < (Numerics.«Heps» «a»)) ∧ ((0 : ℝ) < (Numerics.«Heta» «a»)))) ∧ (∀ «j» : ℕ, «j» < (Numerics.«GsN» (3 : ℕ)) → ((0 : ℝ) ≤ (Numerics.«GsC» (3 : ℕ) «j»))))) ∧
  (∀ «a» : ℕ, «a» < (1 : ℕ) → (∀ «i» : ℕ, «i» … (the rest restates the numerics in Lean)
section
noncomputable section
namespace BH
open QM Finset Numerics
open Real hiding sqrt_le_sqrt
@[fun_prop] theorem w_gs {E} [NormedAddCommGroup E] [NormedSpace ℝ E] [MeasureSpace E] [BorelSpace E] [FiniteDimensional ℝ E] [(volume : Measure E).IsAddHaarMeasure] (n c b) {f : E → ℝ} (hf : Continuous f) : Weight fun x => gs n c b (f x) := (slow_gs n c b hf).weight
abbrev fam (f : ℕ) := gs (GsN f) (GsC f) (GsB f)
theorem mBel (c) {a} (h : 0 ≤ a) : Minorant 0 7 (fun x => c * exp (-a * x^2)) (Bel c a) := by
  unfold Bel; split_ifs with e
  --> e : a = 0  ⊢ Minorant 0 7 (fun x => c * rexp (-a * x ^ 2)) fun r s k => if k = 0 then c else 0
  · intro r R x _ _ _ _ _; /-> r R x : ℝ;  a✝⁴ : 0 ≤ 0;  a✝³ : 0 ≤ r;  a✝² : 0 < x;  a✝¹ : r ≤ x;  a✝ : r < R → x ≤ R  ⊢ ∑ k ∈ range (7 + 1), (fun r s k => if k = 0 then c else 0) r R k * (if r < R then (x ^ 2 - r ^ 2) / (R ^ 2 - r ^ 2) else 0) ^ k ≤ (fun x => c * rexp (-a * x ^ 2)) x -/ simp [e]
  --> e : ¬a = 0
  --> ⊢ Minorant 0 7 (fun x => c * rexp (-a * x ^ 2)) fun r s k => qm_below_gaussian c a 7 r s k
  · exact minorant_gaussian c h
theorem mgs (n c b) : Minorant 0 7 (gs n c b) fun r s k => ∑ j ∈ range n, Bel (c j) |b j| r s k := .sum fun _ _ => mBel _ (abs_nonneg _)
theorem mfam (f c) {a} (h : 0 ≤ a) : Minorant 0 7 (fun x => c * exp (-a * x^2) * fam f x) (Bfam f c a) := by
  have := Minorant.sum (J := GsN f) fun j _ => mBel (c * GsC f j) (add_nonneg h (abs_nonneg (GsB f j)))
  --> this : Minorant 0 7 (fun x => ∑ j ∈ range (GsN f), c * GsC f j * rexp (-(a + |GsB f j|) * x ^ 2)) fun r R k => ∑ j ∈ range (GsN f), Bel (c * GsC f j) (a + |GsB f j|) r R k
  convert! this using 2
  --> ⊢ c * rexp (-a * x✝ ^ 2) * fam f x✝ = ∑ j ∈ range (GsN f), c * GsC f j * rexp (-(a + |GsB f j|) * x✝ ^ 2)
  simp only [fam, gs, mul_sum]; sc; rw [neg_add, add_mul, exp_add]; /-> x✝ : x✝¹ ∈ range (GsN f)  ⊢ c * rexp (-a * x✝² ^ 2) * (GsC f x✝¹ * rexp (-|GsB f x✝¹| * x✝² ^ 2)) = c * GsC f x✝¹ * (rexp (-a * x✝² ^ 2) * rexp (-|GsB f x✝¹| * x✝² ^ 2)) -/ ring
theorem mle {f P} (h : Minorant 0 7 f P) (c : ∀ i < 2000, 0 ≤ P (Mesh i) (Mesh (i + 1)) 0 + ∑ k ∈ range 7, min 0 (P (Mesh i) (Mesh (i + 1)) (k + 1))) {x} (hx : 0 < x) : 0 ≤ f x := by
  have e : Mesh 0 = 0 := by simp [Mesh]
  exact Minorant.le (g := Mesh) (by rwa [e]) c (by norm_num) e.ge hx (e ▸ hx.le) (.inl (by simp [Mesh]))
theorem gs_neg (n) (c b : ℕ → ℝ) (x) : gs n (fun j => -c j) b x = -gs n c b x := by simp [gs]
def Wp (r : ℝ) := fam 0 r - fam 3 r + Wc0
def nuc (a : ℕ) : Space := !₂[0, 0, Zpos a]
theorem nuc_sq (x : Space) (a) : ‖x - nuc a‖^2 = x 0^2 + x 1^2 + (x 2 - Zpos a)^2 := by
  simp [EuclideanSpace.real_norm_sq_eq, Fin.sum_univ_three, nuc]
theorem pot_eq (x : Config 6) : (molecule 6 3 nuclei).potential x = 8.5 / 2.507 - ∑ i, ∑ a ∈ range 3, Znuc a / ‖x i - nuc a‖ + ∑ i, ∑ j ∈ Iio i, 1 / ‖x i - x j‖ := by
  have N (a b : ℝ) : ‖(!₂[0,0,a] : Space) - !₂[0,0,b]‖ = |a - b| := by
    simp [EuclideanSpace.norm_eq, Fin.sum_univ_three, sqrt_sq_eq_abs]
  have : nuclearRepulsion nuclei = 8.5 / 2.507 := by simp only [nuclearRepulsion, nuclei, List.map, N]; /-> ⊢ [1 * 4 / |-2.507 - 0|, 1 * 1 / |-2.507 - 2.507|].sum + ([4 * 1 / |0 - 2.507|].sum + ([].sum + 0)) = 8.5 / 2.507 -/ norm_num
  simp only [molecule, this]
  --> ⊢ coulomb nuclei x + 8.5 / 2.507 = …
  simp [coulomb, nuclei, sum_range_succ, Znuc, nuc, Zpos, sum_add_distrib]; /-> ⊢ ∑ x_1, ∑ x_2 < x_1, ‖x x_1 - x x_2‖⁻¹ - (∑ x_1, ‖x x_1 - !₂[0, 0, -2.507]‖⁻¹ + (∑ x_1, 4 / ‖x x_1 - !₂[0, 0, 0]‖ + ∑ x_1, ‖x x_1 - !₂[0, 0, 2.507]‖⁻¹)) + 8.5 / 2.507 = 8.5 / 2.507 - (∑ x_1, 4 / ‖x x_1 - !₂[0, 0, 0]‖ + ∑ x_1, ‖x x_1 - !₂[0, 0, 2.507]‖⁻¹ + ∑ x_1, ‖x x_1 - !₂[0, 0, -2.507]‖⁻¹) + ∑ x_1, ∑ x_2 < x_1, ‖x x_1 - x x_2‖⁻¹ -/ ring
variable (h : Rad.Facts) {r : ℝ} (hr : 0 < r)
include h hr
theorem rad0 : fam 0 r ≤ 1 / r := by
  simpa using mle ((minorant_poles 0 1 (by simp)).add (mfam 0 (-1) le_rfl)) (h.2.1 0 one_pos) hr
theorem rad1 : 0 ≤ fam 1 r := by simpa using mle (mfam 1 1 le_rfl) (h.2.2.1 0 one_pos) hr
theorem rad2 : 1 ≤ Wp r * fam 1 r := by
  have := mle (((Minorant.sum (J := GsN 1) fun j _ => (mfam 0 (GsC 1 j) (abs_nonneg (GsB 1 j))).add (mfam 3 (-GsC 1 j) (abs_nonneg (GsB 1 j)))).add (mfam 1 Wc0 le_rfl)).add (mBel (-1) le_rfl)) (h.2.2.2.1 0 one_pos) hr
  --> this : 0 ≤ ∑ j ∈ range (GsN 1), (GsC 1 j * rexp (-|GsB 1 j| * r ^ 2) * fam 0 r + -GsC 1 j * rexp (-|GsB 1 j| * r ^ 2) * fam 3 r) + Wc0 * rexp (-0 * r ^ 2) * fam 1 r + -1 * rexp (-0 * r ^ 2)
  simp only [sum_add_distrib, ← sum_mul, neg_mul (GsC _ _), sum_neg_distrib] at this
  --> this : 0 ≤ (∑ i ∈ range (GsN 1), GsC 1 i * rexp (-|GsB 1 i| * r ^ 2)) * fam 0 r + (-∑ i ∈ range (GsN 1), GsC 1 i * rexp (-|GsB 1 i| * r ^ 2)) * fam 3 r + Wc0 * rexp (-0 * r ^ 2) * fam 1 r + -1 * rexp (-0 * r ^ 2)
  change 0 ≤ fam 1 r * _ + -fam 1 r * _ + _ + _ at this
  --> this : 0 ≤ fam 1 r * fam 0 r + -fam 1 r * fam 3 r + Wc0 * rexp (-0 * r ^ 2) * fam 1 r + -1 * rexp (-0 * r ^ 2)
  simp at this; unfold Wp; /-> this : 1 ≤ fam 1 r * fam 0 r + -(fam 1 r * fam 3 r) + Wc0 * fam 1 r  ⊢ 1 ≤ (fam 0 r - fam 3 r + Wc0) * fam 1 r -/ linarith
theorem rad3 : 1 / r ≤ fam 2 r + Ueps * (1 / r^2) := by
  have := mle ((minorant_poles Ueps (-1) (.inl h.1.1)).add (mfam 2 1 le_rfl)) (h.2.2.2.2.1 0 one_pos) hr
  --> this : 0 ≤ Ueps / r ^ 2 + -1 / r + 1 * rexp (-0 * r ^ 2) * fam 2 r
  simp only [neg_zero, zero_mul, exp_zero] at this; /-> this : 0 ≤ Ueps / r ^ 2 + -1 / r + 1 * 1 * fam 2 r -/ linear_combination this
theorem rad4 {a} (ha : a < 3) : gs (GsN 4) (Vco a) (GsB 4) r - Heps a / 8 * (1 / r^2) ≤ gs (GsN 3) (fun j => GsC 3 j * Kq a j) (GsB 3) r - Znuc a / r := by
  have := mle (((minorant_poles (Heps a / 8) (-Znuc a) (.inl (by linarith [(h.1.2.1 a ha).1]))).add (mgs (GsN 3) (fun j => GsC 3 j * Kq a j) (GsB 3))).add (mgs (GsN 4) (fun j => -Vco a j) (GsB 4))) (h.2.2.2.2.2.1 a ha) hr
  --> this : 0 ≤ Heps a / 8 / r ^ 2 + -Znuc a / r + gs (GsN 3) (fun j => GsC 3 j * Kq a j) (GsB 3) r + gs (GsN 4) (fun j => -Vco a j) (GsB 4) r
  simp only [gs_neg] at this; /-> this : 0 ≤ … + -gs (GsN 4) (Vco a) (GsB 4) r -/ linear_combination this
theorem rad5 {a} (ha : a < 3) : gs (GsN 5) (Bco a) (GsB 4) r ≤ gs (GsN 4) (Vco a) (GsB 4) r + Heta a / 8 * (1 / r^2) := by
  have := mle (((minorant_poles (Heta a / 8) 0 (.inl (by linarith [(h.1.2.1 a ha).2]))).add (mgs (GsN 4) (Vco a) (GsB 4))).add (mgs (GsN 5) (fun j => -Bco a j) (GsB 4))) (h.2.2.2.2.2.2.1 a ha) hr
  --> this : 0 ≤ Heta a / 8 / r ^ 2 + 0 / r + gs (GsN 4) (Vco a) (GsB 4) r + gs (GsN 5) (fun j => -Bco a j) (GsB 4) r
  simp only [gs_neg] at this; /-> this : 0 ≤ Heta a / 8 / r ^ 2 + 0 / r + gs (GsN 4) (Vco a) (GsB 4) r + -gs (GsN 5) (Bco a) (GsB 4) r -/ linear_combination this
end BH
end
end

-- Module Orb
def Orb.Facts : Prop :=
  (∀ «a» : ℕ, «a» < (Numerics.«NOrb») → (((Numerics.«OrIr» «a») < (8 : ℕ)) ∧ (∀ «k» : ℕ, «k» < (3 : ℕ) → (∀ «i» : ℕ, «i» < (Numerics.«Olen» «a») → (∀ «t» : ℕ, «t» < (Numerics.«XyN» (Numerics.«PrF» ((Numerics.«Ost» «a») + «i»))) → ((Numerics.«Par1» (Numerics.«PrId» ((Numerics.«Ost» «a») + «i») «t» «k»)) = (((Numerics.«OrIr» «a») / ((2 : ℕ) ^ «k»)) % (2 : ℕ)))))))) ∧
  (((Numerics.«MOrb») ≤ (Numerics.«NOrb»)) ∧ ((3 : ℕ) ≤ (Numerics.«MOrb»))) ∧
  True
section
noncomputable section
namespace BH
open QM Finset Numerics
open Real hiding sqrt_le_sqrt
theorem hit {s r f i j k l} (F : ℕ → ℕ → ℕ → ℕ → ℕ → ℝ) (h : Hit s r f i j k l = 1) :
    F (RowK (Rw s r)) (RowI (Rw s r)) (RowJ (Rw s r)) (ColI (Cl s r (Rw s r))) (ColJ (Cl s r (Rw s r))) = F f i j k l := by
  simp [Hit] at h; /-> h : RowK (Rw s r) = f ∧ RowI (Rw s r) = i ∧ RowJ (Rw s r) = j ∧ ColI (Cl s r (Rw s r)) = k ∧ ColJ (Cl s r (Rw s r)) = l -/ simp only [h]
theorem hit8 {s r f i j k l} (F : ℕ → ℕ → ℕ → ℕ → ℕ → ℝ) (S : Sym8 (F f)) (h : Hit8 s r f i j k l = 1) :
    F (RowK (Rw s r)) (RowI (Rw s r)) (RowJ (Rw s r)) (ColI (Cl s r (Rw s r))) (ColJ (Cl s r (Rw s r))) = F f i j k l := by
  have A (i j k l) : F f (max i j) (min i j) k l = F f i j k l := by
    rcases le_total i j with h | h <;> simp [h]; /-> h : i ≤ j  ⊢ F f j i k l = F f i j k l -/ apply S.a
  unfold Hit8 at h; split_ifs at h with e; rcases e with e | e <;> rw [hit F e, A, S.b, A]; /-> h : 1 = 1;  e : Hit s r f (max i j) (min i j) (max k l) (min k l) = 1  ⊢ F f k l i j = F f i j k l -/ apply S.b
theorem memo {c : Prop} [Decidable c] {a b : ℝ} (h : c → a = b) : (if c then a else b) = b := by simpa using h
def prim (m : ℕ) (x : Space) : ℝ := ∑ t ∈ range (XyN (PrF m)), XyC (PrF m) t * p0 (PrId m t) x
def orb (a : ℕ) (x : Space) : ℝ := ∑ i ∈ range (Olen a), Oco a i * prim (Ost a + i) x
@[fun_prop] theorem trial_prim (m) : Trial (prim m) := by unfold prim; /-> ⊢ Trial fun x => ∑ t ∈ range (XyN (PrF m)), XyC (PrF m) t * p0 (PrId m t) x -/ fun_prop
@[fun_prop] theorem trial_orb (m) : Trial (orb m) := by unfold orb; /-> ⊢ Trial fun x => ∑ i ∈ range (Olen m), Oco m i * prim (Ost m + i) x -/ fun_prop
@[fun_prop] theorem rapid_orb (m) : Rapid (orb m) := (trial_orb m).rapid
theorem PrS_eq (m n) : PrS m n = ∫ x, prim m x * prim n x := by
  unfold prim; rw [integral_sum_mul_sum _ _ _ _ (by intros; fun_prop)]; /-> ⊢ PrS m n = ∑ i ∈ range (XyN (PrF m)), ∑ j ∈ range (XyN (PrF n)), (XyC (PrF m) i * ∫ (x : Space), p0 (PrId m i) x * p0 (PrId n j) x) * XyC (PrF n) j -/ simp only [pr_ov, PrS]
theorem par_orb (h : Orb.Facts) {a} (ha : a < NOrb) (k : Fin 3) : Par k (OrIr a / 2^k.1) (orb a) :=
  .sum fun i hi => .mul (.sum fun t ht => .mul (par_pr ((h.1 a ha).2 k k.2 i hi t ht) _) _) _
theorem bits_ne : ∀ a < 8, ∀ b < 8, a ≠ b → ∃ k : Fin 3, a / 2^k.1 % 2 ≠ b / 2^k.1 % 2 := by decide
theorem orb_orth (h : Orb.Facts) {a b} (ha : a < NOrb) (hb : b < NOrb) (n : OrIr a ≠ OrIr b) : ∫ x, orb a x * orb b x = 0 := by
  obtain ⟨k, hk⟩ := bits_ne _ (h.1 a ha).1 _ (h.1 b hb).1 n
  --> k : Fin 3;  hk : OrIr a / 2 ^ ↑k % 2 ≠ OrIr b / 2 ^ ↑k % 2
  exact (par_orb h ha k).orth (par_orb h hb k) hk
end BH
end
end

-- Module Blob
def Blob.Facts : Prop :=
  (∀ «x» : ℕ, «x» < (3 : ℕ) → (((0 : ℕ) < (Numerics.«GrN» «x»)) ∧ (((30 : ℝ) ≤ (Numerics.«GrD» «x» (Numerics.«GrN» «x»))) ∧ (((Numerics.«GrD» «x» (0 : ℕ)) ≤ (if («x» = (2 : ℕ)) then (-(30 : ℝ)) else (0 : ℝ))) ∧ (∀ «m» : ℕ, «m» < (Numerics.«TmN» (1 : ℕ)) → ((|(Numerics.«TmP» … (the rest restates the numerics in Lean)
section
noncomputable section
namespace BH
open QM Finset Numerics
open Real hiding sqrt_le_sqrt
set_option maxHeartbeats 400000
def ee (a c x : ℝ) := exp (-a * (x - c)^2)
theorem Clo_nn (a l r) : 0 ≤ Clo a l r := by
  simp only [Clo]; split_ifs with h; /-> h : 0 ≤ 1 + a * (((l + r) / 2) ^ 2 - l ^ 2) ∧ 0 ≤ 1 + a * (((l + r) / 2) ^ 2 - r ^ 2)  ⊢ 0 ≤ rexp (-a * ((l + r) / 2) ^ 2) * (1 + a * (((l + r) / 2) ^ 2 - l ^ 2)) -/ exacts [mul_nonneg (exp_pos _).le h.1, le_rfl]
theorem Glo_nn (x i a c) : 0 ≤ Glo x i a c := by unfold Glo; /-> ⊢ 0 ≤ min (if i < GrN x then Clo a (GrD x i - c) (GrD x (i + 1) - c) else 0) (if 0 < i then Clo a (GrD x i - c) (GrD x (i - 1) - c) else if x = 2 then 0 else 1) -/ apply le_min <;> split_ifs <;> simp [Clo_nn]
theorem cell {a s t : ℝ} (l r) (ha : 0 ≤ a) (hs : 0 ≤ s) (ht : 0 ≤ t) (h : s + t = 1) :
    s * Clo a l r + t * Clo a r l ≤ exp (-a * (s*l+t*r)^2) ∧ exp (-a * (s*l+t*r)^2) ≤ s * exp (a * ((r-l)^2/4 - l^2)) + t * exp (a * ((l-r)^2/4 - r^2)) := by
  obtain rfl : t = 1 - s := by linarith
  --> ⊢ s * Clo a l r + (1 - s) * Clo a r l ≤ rexp (-a * (s * l + (1 - s) * r) ^ 2) ∧ rexp (-a * (s * l + (1 - s) * r) ^ 2) ≤ … + (1 - s) * …
  constructor
  --> ⊢ s * Clo a l r + (1 - s) * Clo a r l ≤ rexp (-a * (s * l + (1 - s) * r) ^ 2)
  · simp only [Clo, add_comm r l, and_comm (a := 0 ≤ 1 + a * (_ - r^2))]; split_ifs; swap; /-> h✝ : ¬(0 ≤ 1 + a * (((l + r) / 2) ^ 2 - l ^ 2) ∧ 0 ≤ 1 + a * (((l + r) / 2) ^ 2 - r ^ 2))  ⊢ s * 0 + (1 - s) * 0 ≤ rexp (-a * (s * l + (1 - s) * r) ^ 2) -/ simp [exp_nonneg]
    --> h✝ : 0 ≤ 1 + a * (((l + r) / 2) ^ 2 - l ^ 2) ∧ 0 ≤ 1 + a * (((l + r) / 2) ^ 2 - r ^ 2)
    --> ⊢ s * (rexp (-a * ((l + r) / 2) ^ 2) * (1 + a * (((l + r) / 2) ^ 2 - l ^ 2))) + (1 - s) * (rexp (-a * ((l + r) / 2) ^ 2) * (1 + a * (((l + r) / 2) ^ 2 - r ^ 2))) ≤ …
    generalize ((l+r)/2)^2 = q
    --> q : ℝ
    --> ⊢ s * (rexp (-a * q) * (1 + a * (q - l ^ 2))) + (1 - s) * (rexp (-a * q) * (1 + a * (q - r ^ 2))) ≤ …
    rw [show -a * (s*l+(1-s)*r)^2 = -a*q + a*(q - (s*l+(1-s)*r)^2) by ring, exp_add]
    --> ⊢ … ≤ rexp (-a * q) * rexp (a * (q - (s * l + (1 - s) * r) ^ 2))
    refine le_trans ?_ (mul_le_mul_of_nonneg_left (add_one_le_exp _) (exp_pos _).le)
    --> ⊢ … ≤ rexp (-a * q) * (a * (q - (s * l + (1 - s) * r) ^ 2) + 1)
    have : 0 ≤ exp (-a*q) * a * s * (1-s) * (l-r)^2 := by positivity
    linarith
  --> ⊢ rexp (-a * (s * l + (1 - s) * r) ^ 2) ≤ s * rexp (a * ((r - l) ^ 2 / 4 - l ^ 2)) + (1 - s) * rexp (a * ((l - r) ^ 2 / 4 - r ^ 2))
  · refine le_trans (exp_le_exp.2 ?_) (convexOn_exp.2 trivial trivial hs ht h)
    --> ⊢ -a * (s * l + (1 - s) * r) ^ 2 ≤ s • (a * ((r - l) ^ 2 / 4 - l ^ 2)) + (1 - s) • (a * ((l - r) ^ 2 / 4 - r ^ 2))
    have : 0 ≤ a * ((s-1/2)*(l-r))^2 := by positivity
    simp only [smul_eq_mul]; /-> ⊢ -a * (s * l + (1 - s) * r) ^ 2 ≤ s * (a * ((r - l) ^ 2 / 4 - l ^ 2)) + (1 - s) * (a * ((l - r) ^ 2 / 4 - r ^ 2)) -/ linarith
theorem sand0 (h : Blob.Facts) {x} (hx : x < 3) (y : ℝ) (hy : x ≠ 2 → 0 ≤ y) : ∃ i ≤ GrN x, ∃ j ≤ GrN x, ∃ s ≥ 0, ∃ t ≥ 0, s + t = (1:ℝ) ∧ ∀ a ≥ 0, ∀ c, |c| ≤ 30 →
    s * Glo x i a c + t * Glo x j a c ≤ ee a c y ∧ ee a c y ≤ s * Ghi x i a c + t * Ghi x j a c := by
  obtain ⟨n0, n1, n2, -⟩ := h.1 x hx
  --> n0 : 0 < GrN x;  n1 : 30 ≤ GrD x (GrN x);  n2 : GrD x 0 ≤ if x = 2 then -30 else 0
  have out (i) (a c : ℝ) (ha : 0 ≤ a) (e : (GrD x i - c)^2 ≤ (y-c)^2) : ee a c y ≤ Ghi x i a c := by
    refine exp_le_exp.2 ?_
    --> ⊢ -a * (y - c) ^ 2 ≤ a * (max ((GrD x (i + 1) - GrD x i) ^ 2 / 4) ((GrD x (i - 1) - GrD x i) ^ 2 / 4) - (GrD x i - c) ^ 2)
    have : 0 ≤ max ((GrD x (i+1) - GrD x i)^2/4) ((GrD x (i-1) - GrD x i)^2/4) := by positivity
    nlinarith
  by_cases r : GrD x (GrN x) < y
  --> r : GrD x (GrN x) < y
  · refine ⟨_, le_rfl, _, le_rfl, 1, zero_le_one, 0, le_rfl, by simp, fun a ha c hc => ?_⟩
    --> a : ℝ;  ha : a ≥ 0;  c : ℝ;  hc : |c| ≤ 30
    --> ⊢ 1 * Glo x (GrN x) a c + 0 * Glo x (GrN x) a c ≤ ee a c y ∧ ee a c y ≤ 1 * Ghi x (GrN x) a c + 0 * Ghi x (GrN x) a c
    rw [abs_le] at hc; simp only [one_mul, zero_mul, add_zero]
    --> hc : -30 ≤ c ∧ c ≤ 30  ⊢ Glo x (GrN x) a c ≤ ee a c y ∧ ee a c y ≤ Ghi x (GrN x) a c
    exact ⟨by simp [Glo, ee, exp_nonneg], out _ _ _ ha (by nlinarith)⟩
  --> r : ¬GrD x (GrN x) < y
  by_cases l : y < GrD x 0
  --> l : y < GrD x 0
  · obtain rfl : x = 2 := by grind
    --> ⊢ ∃ i ≤ GrN 2, ∃ j ≤ GrN 2, ∃ s ≥ 0, ∃ t ≥ 0, s + t = 1 ∧ ∀ a ≥ 0, ∀ (c : ℝ), |c| ≤ 30 → s * Glo 2 i a c + t * Glo 2 j a c ≤ ee a c y ∧ ee a c y ≤ s * Ghi 2 i a c + t * Ghi 2 j a c
    refine ⟨0, by omega, 0, by omega, 1, zero_le_one, 0, le_rfl, by simp, fun a ha c hc => ?_⟩
    --> a : ℝ;  ha : a ≥ 0;  c : ℝ;  hc : |c| ≤ 30
    --> ⊢ 1 * Glo 2 0 a c + 0 * Glo 2 0 a c ≤ ee a c y ∧ ee a c y ≤ 1 * Ghi 2 0 a c + 0 * Ghi 2 0 a c
    rw [abs_le] at hc; simp only [one_mul, zero_mul, add_zero]; simp at n2
    --> hc : -30 ≤ c ∧ c ≤ 30;  n2 : GrD 2 0 ≤ -30  ⊢ Glo 2 0 a c ≤ ee a c y ∧ ee a c y ≤ Ghi 2 0 a c
    exact ⟨by simp [Glo, ee, exp_nonneg], out _ _ _ ha (by nlinarith)⟩
  --> l : ¬y < GrD x 0
  obtain ⟨i, hi, e⟩ := exists_mesh_cell (GrD x) n0 ⟨not_lt.1 l, not_lt.1 r⟩
  --> i : ℕ;  hi : i < GrN x;  e : y ∈ Set.Icc (GrD x i) (GrD x (i + 1))
  obtain ⟨s, t, hs, ht, st, e⟩ := Icc_subset_segment (𝕜 := ℝ) e
  --> s t : ℝ;  hs : 0 ≤ s;  ht : 0 ≤ t;  st : s + t = 1;  e : s • GrD x i + t • GrD x (i + 1) = y
  refine ⟨i, hi.le, i+1, hi, s, hs, t, ht, st, fun a ha c _ => ?_⟩
  --> a : ℝ;  ha : a ≥ 0;  c : ℝ;  x✝ : |c| ≤ 30
  --> ⊢ s * Glo x i a c + t * Glo x (i + 1) a c ≤ ee a c y ∧ ee a c y ≤ s * Ghi x i a c + t * Ghi x (i + 1) a c
  have C := cell (GrD x i - c) (GrD x (i+1) - c) ha hs ht st
  --> C : s * Clo a (GrD x i - c) (GrD x (i + 1) - c) + t * Clo a (GrD x (i + 1) - c) (GrD x i - c) ≤ rexp (-a * (s * (GrD x i - c) + t * (GrD x (i + 1) - c)) ^ 2) ∧ rexp (-a * (s * (GrD x i - c) + t * (GrD x (i + 1) - c)) ^ 2) ≤ s * rexp (a * ((GrD x (i + 1) - c - (GrD x i - c)) ^ 2 / 4 - (GrD x i - c) ^ 2)) + t * rexp (a * ((GrD x i - c - (GrD x (i + 1) - c)) ^ 2 / 4 - (GrD x (i + 1) - c) ^ 2))
  rw [show s * (GrD x i - c) + t * (GrD x (i+1) - c) = y - c by simp only [smul_eq_mul] at e; linear_combination e - c * st] at C
  --> C : … ≤ rexp (-a * (y - c) ^ 2) ∧ rexp (-a * (y - c) ^ 2) ≤ …
  refine ⟨le_trans ?_ C.1, C.2.trans ?_⟩
  --> ⊢ … ≤ s * Clo a (GrD x i - c) (GrD x (i + 1) - c) + t * Clo a (GrD x (i + 1) - c) (GrD x i - c)
  · gcongr <;> simp [Glo, hi]
  --> ⊢ s * rexp (a * ((GrD x (i + 1) - c - (GrD x i - c)) ^ 2 / 4 - (GrD x i - c) ^ 2)) + t * rexp (a * ((GrD x i - c - (GrD x (i + 1) - c)) ^ 2 / 4 - (GrD x (i + 1) - c) ^ 2)) ≤ …
  · unfold Ghi; /-> ⊢ … ≤ s * rexp (a * (max ((GrD x (i + 1) - GrD x i) ^ 2 / 4) ((GrD x (i - 1) - GrD x i) ^ 2 / 4) - (GrD x i - c) ^ 2)) + t * rexp (a * (max ((GrD x (i + 1 + 1) - GrD x (i + 1)) ^ 2 / 4) ((GrD x (i + 1 - 1) - GrD x (i + 1)) ^ 2 / 4) - (GrD x (i + 1) - c) ^ 2)) -/ gcongr <;> simp
def ff (x : ℕ) (a c y : ℝ) := ee a c y + if x = 2 then 0 else ee a (-c) y
theorem TmA_nn (m) : 0 ≤ TmA m := by have := fa_pos (BlZ m); unfold TmA; /-> this : 0 < fa (BlZ m)  ⊢ 0 ≤ if m < NBl then fa (BlZ m) else if m - NBl < 3 * GsN 5 then |GsB 4 ((m - NBl) % GsN 5)| else 0.1 -/ positivity
theorem sand (h : Blob.Facts) {x} (hx : x < 3) (y : ℝ) (o) : ∃ i ≤ GrN x, ∃ j ≤ GrN x, ∃ s ≥ 0, ∃ t ≥ 0, s + t = (1:ℝ) ∧ ∀ m < TmN 1, ∀ w ≥ 0,
    TmC o m * w * (s * Fv o x i m + t * Fv o x j m) ≤ TmC o m * w * ff x (TmA m) (TmP m x) y := by
  wlog hy : x ≠ 2 → 0 ≤ y
  --> this : Blob.Facts → ∀ {x : ℕ}, x < 3 → ∀ (y : ℝ) (o : ℕ), (x ≠ 2 → 0 ≤ y) → ∃ i ≤ GrN x, ∃ j ≤ GrN x, ∃ s ≥ 0, ∃ t ≥ 0, s + t = 1 ∧ ∀ m < TmN 1, ∀ w ≥ 0, TmC o m * w * (s * Fv o x i m + t * Fv o x j m) ≤ TmC o m * w * ff x (TmA m) (TmP m x) y
  --> hy : ¬(x ≠ 2 → 0 ≤ y)
  · push Not at hy
    --> hy : x ≠ 2 ∧ y < 0
    have e (a c) : ff x a c (-y) = ff x a c y := by simp [ff, hy.1, ee]; /-> ⊢ rexp (-(a * (-y - c) ^ 2)) + rexp (-(a * (-y + c) ^ 2)) = rexp (-(a * (y - c) ^ 2)) + rexp (-(a * (y + c) ^ 2)) -/ ring_nf
    simpa only [e] using this h hx (-y) o fun _ => by linarith [hy.2]
  --> hy : x ≠ 2 → 0 ≤ y
  obtain ⟨i, hi, j, hj, s, hs, t, ht, st, H⟩ := sand0 h hx y hy
  --> i : ℕ;  hi : i ≤ GrN x;  j : ℕ;  hj : j ≤ GrN x;  s : ℝ;  hs : s ≥ 0;  t : ℝ;  ht : t ≥ 0
  --> st : s + t = 1
  --> H : ∀ a ≥ 0, ∀ (c : ℝ), |c| ≤ 30 → s * Glo x i a c + t * Glo x j a c ≤ ee a c y ∧ ee a c y ≤ s * Ghi x i a c + t * Ghi x j a c
  refine ⟨i, hi, j, hj, s, hs, t, ht, st, fun m hm w hw => ?_⟩
  --> m : ℕ;  hm : m < TmN 1;  w : ℝ;  hw : w ≥ 0
  have c := (h.1 x hx).2.2.2 m hm
  --> c : |TmP m x| ≤ 30
  have A := H _ (TmA_nn m) _ c; have B := H _ (TmA_nn m) (-TmP m x) (by simpa)
  --> A : s * Glo x i (TmA m) (TmP m x) + t * Glo x j (TmA m) (TmP m x) ≤ ee (TmA m) (TmP m x) y ∧ ee (TmA m) (TmP m x) y ≤ s * Ghi x i (TmA m) (TmP m x) + t * Ghi x j (TmA m) (TmP m x)
  --> B : s * Glo x i (TmA m) (-TmP m x) + t * Glo x j (TmA m) (-TmP m x) ≤ ee (TmA m) (-TmP m x) y ∧ ee (TmA m) (-TmP m x) y ≤ s * Ghi x i (TmA m) (-TmP m x) + t * Ghi x j (TmA m) (-TmP m x)
  unfold Fv; split_ifs with e
  --> e : 0 ≤ TmC o m  ⊢ TmC o m * w * (s * Flo x i (TmA m) (TmP m x) + t * Flo x j (TmA m) (TmP m x)) ≤ …
  · refine mul_le_mul_of_nonneg_left ?_ (mul_nonneg e hw); unfold Flo ff; /-> ⊢ s * (Glo x i (TmA m) (TmP m x) + if x = 2 then 0 else Glo x i (TmA m) (-TmP m x)) + t * (Glo x j (TmA m) (TmP m x) + if x = 2 then 0 else Glo x j (TmA m) (-TmP m x)) ≤ ee (TmA m) (TmP m x) y + if x = 2 then 0 else ee (TmA m) (-TmP m x) y -/ split_ifs <;> linarith [A.1, B.1]
  --> e : ¬0 ≤ TmC o m  ⊢ TmC o m * w * (s * Fhi x i (TmA m) (TmP m x) + t * Fhi x j (TmA m) (TmP m x)) ≤ …
  · refine mul_le_mul_of_nonpos_left ?_ (by nlinarith); unfold Fhi ff; /-> ⊢ (ee (TmA m) (TmP m x) y + if x = 2 then 0 else ee (TmA m) (-TmP m x) y) ≤ s * (Ghi x i (TmA m) (TmP m x) + if x = 2 then 0 else Ghi x i (TmA m) (-TmP m x)) + t * (Ghi x j (TmA m) (TmP m x) + if x = 2 then 0 else Ghi x j (TmA m) (-TmP m x)) -/ split_ifs <;> linarith [A.2, B.2]
def tg (m : ℕ) (y : Space) := ff 0 (TmA m) (TmP m 0) (y 0) * ff 1 (TmA m) (TmP m 1) (y 1) * ff 2 (TmA m) (TmP m 2) (y 2)
theorem grid (h : Blob.Facts) {o} (ho : o < 2) (y) : 0 ≤ (if o = 0 then Kfree else -Ezero) + ∑ m ∈ range (TmN o), TmC o m * tg m y := by
  have st (x) (hx : x < 3) (y K : ℝ) (w : ℕ → ℝ) (hw : ∀ m, 0 ≤ w m) (H : ∀ i ≤ GrN x, 0 ≤ K + ∑ m ∈ range (TmN o), TmC o m * w m * Fv o x i m) : 0 ≤ K + ∑ m ∈ range (TmN o), TmC o m * w m * ff x (TmA m) (TmP m x) y := by
    obtain ⟨i, hi, j, hj, s, hs, t, ht, st, A⟩ := sand h hx y o
    --> i : ℕ;  hi : i ≤ GrN x;  j : ℕ;  hj : j ≤ GrN x;  s : ℝ;  hs : s ≥ 0;  t : ℝ;  ht : t ≥ 0
    --> st : s + t = 1
    --> A : ∀ m < TmN 1, ∀ w ≥ 0, TmC o m * w * (s * Fv o x i m + t * Fv o x j m) ≤ TmC o m * w * ff x (TmA m) (TmP m x) y
    have := sum_le_sum fun m (hm : m ∈ range (TmN o)) => A m (by simp [TmN] at hm ⊢; grind) _ (hw m)
    --> this : ∑ i_1 ∈ range (TmN o), TmC o i_1 * w i_1 * (s * Fv o x i i_1 + t * Fv o x j i_1) ≤ ∑ i ∈ range (TmN o), TmC o i * w i * ff x (TmA i) (TmP i x) y
    simp only [mul_add, sum_add_distrib, mul_left_comm _ s, mul_left_comm _ t, ← mul_sum] at this
    --> this : s * ∑ i_1 ∈ range (TmN o), TmC o i_1 * w i_1 * Fv o x i i_1 + t * ∑ i ∈ range (TmN o), TmC o i * w i * Fv o x j i ≤ …
    linear_combination this + mul_nonneg hs (H i hi) + mul_nonneg ht (H j hj) + K * st
  have f0 (x a c y) : 0 ≤ ff x a c y := by unfold ff ee; /-> ⊢ 0 ≤ rexp (-a * (y - c) ^ 2) + if x = 2 then 0 else rexp (-a * (y - -c) ^ 2) -/ positivity
  have f1 (x i m) : 0 ≤ Fv o x i m := by
    have := Glo_nn x i (TmA m) (TmP m x); have := Glo_nn x i (TmA m) (-TmP m x); unfold Fv Flo Fhi Ghi; positivity
  refine (st 2 (by omega) (y 2) (if o = 0 then Kfree else -Ezero) (fun m => ff 0 (TmA m) (TmP m 0) (y 0) * ff 1 (TmA m) (TmP m 1) (y 1)) (fun _ => mul_nonneg (f0 ..) (f0 ..)) fun k hk => ?_).trans_eq (by simp only [tg, mul_assoc])
  --> k : ℕ;  hk : k ≤ GrN 2
  --> ⊢ 0 ≤ (if o = 0 then Kfree else -Ezero) + ∑ m ∈ range (TmN o), TmC o m * (ff 0 (TmA m) (TmP m 0) (y.ofLp 0) * ff 1 (TmA m) (TmP m 1) (y.ofLp 1)) * Fv o 2 k m
  refine (st 1 (by omega) (y 1) (if o = 0 then Kfree else -Ezero) (fun m => ff 0 (TmA m) (TmP m 0) (y 0) * Fv o 2 k m) (fun _ => mul_nonneg (f0 ..) (f1 ..)) fun j hj => ?_).trans_eq (by congr 1; sc; /-> x✝ : x✝¹ ∈ range (TmN o)  ⊢ TmC o x✝¹ * (ff 0 (TmA x✝¹) (TmP x✝¹ 0) (y.ofLp 0) * Fv o 2 k x✝¹) * ff 1 (TmA x✝¹) (TmP x✝¹ 1) (y.ofLp 1) = TmC o x✝¹ * (ff 0 (TmA x✝¹) (TmP x✝¹ 0) (y.ofLp 0) * ff 1 (TmA x✝¹) (TmP x✝¹ 1) (y.ofLp 1)) * Fv o 2 k x✝¹ -/ ring)
  --> j : ℕ;  hj : j ≤ GrN 1
  --> ⊢ 0 ≤ (if o = 0 then Kfree else -Ezero) + ∑ m ∈ range (TmN o), TmC o m * (ff 0 (TmA m) (TmP m 0) (y.ofLp 0) * Fv o 2 k m) * Fv o 1 j m
  refine (st 0 (by omega) (y 0) (if o = 0 then Kfree else -Ezero) (fun m => Fv o 1 j m * Fv o 2 k m) (fun _ => mul_nonneg (f1 ..) (f1 ..)) fun i hi => ?_).trans_eq (by congr 1; sc; /-> x✝ : x✝¹ ∈ range (TmN o)  ⊢ TmC o x✝¹ * (Fv o 1 j x✝¹ * Fv o 2 k x✝¹) * ff 0 (TmA x✝¹) (TmP x✝¹ 0) (y.ofLp 0) = TmC o x✝¹ * (ff 0 (TmA x✝¹) (TmP x✝¹ 0) (y.ofLp 0) * Fv o 2 k x✝¹) * Fv o 1 j x✝¹ -/ ring)
  --> i : ℕ;  hi : i ≤ GrN 0
  --> ⊢ 0 ≤ (if o = 0 then Kfree else -Ezero) + ∑ m ∈ range (TmN o), TmC o m * (Fv o 1 j m * Fv o 2 k m) * Fv o 0 i m
  have := (sum_eq_zero_iff_of_nonneg fun _ _ => by positivity).1 (h.2.2.1 o ho i (by omega) j (by omega)) k (by simp; /-> ⊢ k ≤ GrN 2 -/ omega)
  --> this : (if 0 ≤ (if o = 0 then Kfree else -Ezero) + ∑ m ∈ range (TmN o), (fun m => TmC o m * Fv o 0 i m * Fv o 1 j m) m * Fv o 2 k m then 0 else 1) = 0
  refine ((Ne.ite_eq_left_iff (zero_ne_one' ℝ)).1 this).trans_eq (by congr 1; sc; /-> x✝ : x✝¹ ∈ range (TmN o)  ⊢ (fun m => TmC o m * Fv o 0 i m * Fv o 1 j m) x✝¹ * Fv o 2 k x✝¹ = TmC o x✝¹ * (Fv o 1 j x✝¹ * Fv o 2 k x✝¹) * Fv o 0 i x✝¹ -/ ring)
def ga (a : ℝ) (c x : Space) := exp (-a * ‖x - c‖^2)
theorem ga_eq (a p q r x) : ga a !₂[p,q,r] x = ee a p (x 0) * ee a q (x 1) * ee a r (x 2) := by
  rw [ga, HermiteGaussian.exp_norm_sq]; /-> ⊢ ∏ k, rexp (-a * (x - !₂[p, q, r]).ofLp k ^ 2) = ee a p (x.ofLp 0) * ee a q (x.ofLp 1) * ee a r (x.ofLp 2) -/ simp [Fin.prod_univ_three, ee]
theorem poin {a} (ha : 0 < a) (c) {u} (hu : Trial u) : a * (∫ x, ga a c x * u x^2) - a * √(a/π)^3 * (∫ x, ga a c x * u x)^2 ≤ (∫ x, ga a c x * gradSq u x) / 2 := by
  have := gaussian_poincare ha c 1 hu
  --> this : (2 * a * ↑1 * ∫ (x : Space), rexp (-a * ‖x - c‖ ^ 2) * u x ^ 2) - ∑ m ∈ shellsBelow 1, 2 * a * (↑1 - ↑(m 0) - ↑(m 1) - ↑(m 2)) * (∫ (x : Space), oscillatorState (fun x => a) c m x * rexp (-(a / 2) * ‖x - c‖ ^ 2) * u x) ^ 2 ≤ ∫ (x : Space), rexp (-a * ‖x - c‖ ^ 2) * gradSq u x
  have e (x) : oscillatorState (fun _ => a) c ![0,0,0] x * exp (-(a/2) * ‖x - c‖^2) = √(√(a/π))^3 * ga a c x := by
    rw [ga, show -a * ‖x - c‖^2 = -(a/2) * ‖x - c‖^2 + -(a/2) * ‖x - c‖^2 by ring, exp_add, ← mul_assoc]; congr 1
    --> ⊢ oscillatorState (fun x => a) c ![0, 0, 0] x = √√(a / π) ^ 3 * rexp (-(a / 2) * ‖x - c‖ ^ 2)
    rw [HermiteGaussian.exp_norm_sq]; simp [oscillatorState, oscillatorMode, Fin.prod_univ_three]; /-> ⊢ √√(a / π) * rexp (-(a / 2 * (x.ofLp 0 - c.ofLp 0) ^ 2)) * (√√(a / π) * rexp (-(a / 2 * (x.ofLp 1 - c.ofLp 1) ^ 2))) * (√√(a / π) * rexp (-(a / 2 * (x.ofLp 2 - c.ofLp 2) ^ 2))) = √√(a / π) ^ 3 * (rexp (-(a / 2 * (x.ofLp 0 - c.ofLp 0) ^ 2)) * rexp (-(a / 2 * (x.ofLp 1 - c.ofLp 1) ^ 2)) * rexp (-(a / 2 * (x.ofLp 2 - c.ofLp 2) ^ 2))) -/ ring
  --> e : ∀ (x : Space), oscillatorState (fun x => a) c ![0, 0, 0] x * rexp (-(a / 2) * ‖x - c‖ ^ 2) = √√(a / π) ^ 3 * ga a c x
  simp only [sum_shellsBelow, sum_range_one, Nat.sub_zero, e, mul_assoc (_ ^ 3), integral_const_mul, mul_pow, ← pow_mul] at this
  --> this : … - 2 * a * (↑1 - ↑(![0, 0, 0] 0) - ↑(![0, 0, 0] 1) - ↑(![0, 0, 0] 2)) * (√√(a / π) ^ (3 * 2) * (∫ (a_1 : Space), ga a c a_1 * u a_1) ^ 2) ≤ …
  rw [pow_mul' _ 3 2, sq_sqrt (sqrt_nonneg _)] at this
  --> this : … - … * (√(a / π) ^ 3 * …) ≤ …
  simp [ga] at this ⊢; /-> this : 2 * a * ∫ (x : Space), rexp (-(a * ‖x - c‖ ^ 2)) * u x ^ 2 ≤ (∫ (x : Space), rexp (-(a * ‖x - c‖ ^ 2)) * gradSq u x) + 2 * a * (√(a / π) ^ 3 * (∫ (a_1 : Space), rexp (-(a * ‖a_1 - c‖ ^ 2)) * u a_1) ^ 2)  ⊢ a * ∫ (x : Space), rexp (-(a * ‖x - c‖ ^ 2)) * u x ^ 2 ≤ (∫ (x : Space), rexp (-(a * ‖x - c‖ ^ 2)) * gradSq u x) / 2 + a * √(a / π) ^ 3 * (∫ (x : Space), rexp (-(a * ‖x - c‖ ^ 2)) * u x) ^ 2 -/ linarith
def bl (b j : ℕ) (x : Space) := BlS j * p0 (Pick (BlX j 0 (b%2)) (BlX j 1 (b/2)) (BlZ j)) x
def bc (j : ℕ) (s t : ℝ) : Space → ℝ := ga (fa (BlZ j)) !₂[s * fzD (BlX j 0 0), t * fzD (BlX j 1 0), fzD (BlZ j)]
@[fun_prop] theorem trial_bc (j s t) : Trial (bc j s t) := Trial.gaussian (Proper.id.sub_const _) (fa_pos _)
@[fun_prop] theorem trial_bl (b j) : Trial (bl b j) := by unfold bl; /-> ⊢ Trial fun x => BlS j * p0 (Pick (BlX j 0 (b % 2)) (BlX j 1 (b / 2)) (BlZ j)) x -/ fun_prop
def bs (j x) := bc j 1 1 x + bc j 1 (-1) x + bc j (-1) 1 x + bc j (-1) (-1) x
@[fun_prop] theorem trial_bs (j) : Trial (bs j) := by unfold bs; /-> ⊢ Trial fun x => bc j 1 1 x + bc j 1 (-1) x + bc j (-1) 1 x + bc j (-1) (-1) x -/ fun_prop
theorem tg_eq {j} (hj : j < NBl) (x) : tg j x = bs j x := by simp [tg, bs, bc, ga_eq, ff, TmA, TmP, hj]; ring
theorem blob1 (h : Blob.Facts) {j} (hj : j < NBl) {u} (hu : Trial u) : BlW j * (fa (BlZ j) * ∫ x, bs j x * u x^2) ≤ BlW j * (∫ x, bs j x * gradSq u x) / 2 + ∑ b ∈ range 4, (∫ x, bl b j x * u x)^2 := by
  obtain ⟨z1, z2, X⟩ := h.2.1 j hj
  --> z1 : ftD (BlZ j) = 0;  z2 : fnD (BlZ j) = 0
  --> X : ∀ a < 2, ∀ p < 2, ftD (BlX j a p) = 1 ∧ fnD (BlX j a p) = 0 ∧ fpD (BlX j a p) = p ∧ faD (BlX j a p) = faD (BlZ j) ∧ fzD (BlX j a p) = fzD (BlX j a 0)
  have a0 := fa_pos (BlZ j)
  --> a0 : 0 < fa (BlZ j)
  have W : BlW j * (fa (BlZ j) * √(fa (BlZ j)/π)^3) = 4 * BlS j^2 := div_mul_cancel₀ _ (by positivity)
  have P (s t) : BlW j * (fa (BlZ j) * (∫ x, bc j s t x * u x^2) - fa (BlZ j) * √(fa (BlZ j)/π)^3 * (∫ x, bc j s t x * u x)^2) ≤ BlW j * ((∫ x, bc j s t x * gradSq u x)/2) := mul_le_mul_of_nonneg_left (poin a0 _ hu) (by unfold BlW; /-> s t : ℝ  ⊢ 0 ≤ 4 * BlS j ^ 2 / (fa (BlZ j) * √(fa (BlZ j) / π) ^ 3) -/ positivity)
  simp only [mul_sub, ← mul_assoc (BlW j) _ (_ ^ 2), W] at P
  --> P : ∀ (s t : ℝ), BlW j * … - 4 * BlS j ^ 2 * … ≤ …
  have U (a) (ha : a < 2) (p) (hp : p < 2) (x) : u1 (BlX j a p) 0 x = ee (fa (BlZ j)) (fzD (BlX j a 0)) x + (-1)^p * ee (fa (BlZ j)) (-fzD (BlX j a 0)) x := by
    obtain ⟨a1,a2,a3,a4,a5⟩ := X a ha p hp
    --> a1 : ftD (BlX j a p) = 1;  a2 : fnD (BlX j a p) = 0;  a3 : fpD (BlX j a p) = p
    --> a4 : faD (BlX j a p) = faD (BlZ j);  a5 : fzD (BlX j a p) = fzD (BlX j a 0)
    simp [u1_zero, ft, a1, a2, a3, a4, a5, fa, fs, fz, sum_range_succ, Gaussian.line, ee]
  have V (x) : u1 (BlZ j) 0 x = ee (fa (BlZ j)) (fzD (BlZ j)) x := by simp [u1_zero, ft, z1, z2, fs, fz, Gaussian.line, ee]
  have B (b) (hb : b ∈ range 4) (x) : bl b j x = BlS j * (bc j 1 1 x + (-1)^(b/2) * bc j 1 (-1) x + (-1)^(b%2) * bc j (-1) 1 x + (-1)^(b%2) * (-1)^(b/2) * bc j (-1) (-1) x) := by
    rw [mem_range] at hb; unfold bl; congr 1
    --> hb : b < 4  ⊢ p0 (Pick (BlX j 0 (b % 2)) (BlX j 1 (b / 2)) (BlZ j)) x = … + …
    simp [p0, pr, Fin.prod_univ_three, Pick, V, U 0 (by omega) (b%2) (by omega), U 1 (by omega) (b/2) (by omega), bc, ga_eq]; ring
  simp +contextual only [B, bs, add_mul, mul_assoc]; isplit
  norm_num [sum_range_succ]; linarith [P 1 1, P 1 (-1), P (-1) 1, P (-1) (-1)]
def V0 (x : Space) := ∑ a ∈ range 3, gs (GsN 4) (Vco a) (GsB 4) ‖x - nuc a‖
def pf (x : Space) := exp (-0.1 * ‖x - nuc 2‖^2)
@[fun_prop] theorem trial_pf : Trial pf := Trial.gaussian (Proper.id.sub_const _) (by norm_num)
@[fun_prop] theorem slow_V0 : Slow V0 := by unfold V0; /-> ⊢ Slow fun x => ∑ a ∈ range 3, gs (GsN 4) (Vco a) (GsB 4) ‖x - nuc a‖ -/ fun_prop
def Vt (t : ℝ) (x : Space) := V0 x + t * pf x - Ezero
@[fun_prop] theorem slow_Vt (t) : Slow (Vt t) := by unfold Vt; /-> ⊢ Slow fun x => V0 x + t * pf x - Ezero -/ fun_prop
theorem hardyT {u : Space → ℝ} (hu : Trial u) (c) : ∫ x, 1 / ‖x - c‖^2 * u x^2 ≤ 4 * ∫ x, gradSq u x := by
  have W : Weight fun x : Space => -(1/8) * (1 / ‖x - c‖^2) := by fun_prop
  obtain ⟨F, A⟩ := hu.exists_approximates
  have := ge_of_tendsto' (b := 0) (A.tendsto_form₁ A W) fun n => by
    simp only [form₁_self W (A.test n).trial, mul_assoc, integral_const_mul]; linarith [hardy (A.test n) c]
  simp only [form₁_self W hu, mul_assoc, integral_const_mul] at this; linarith
theorem base (h : Blob.Facts) (hr : Rad.Facts) {t} (ht : Tlow ≤ t) {u} (hu : Trial u) :
    0 ≤ Kin * (∫ x, gradSq u x) / 2 + (∫ x, Vt t x * u x^2) + ∑ b ∈ range 4, ∑ j ∈ range NBl, (∫ x, bl b j x * u x)^2 := by
  have A : ∫ x, ∑ j ∈ range NBl, BlW j * (bs j x * gradSq u x) ≤ ∫ x, Kfree * gradSq u x := by
    refine integral_mono (by fun_prop) (by fun_prop) fun x => ?_
    --> x : Space  ⊢ ∑ j ∈ range NBl, BlW j * (bs j x * gradSq u x) ≤ Kfree * gradSq u x
    simp only [← mul_assoc, ← sum_mul]; refine mul_le_mul_of_nonneg_right ?_ (by unfold gradSq; /-> ⊢ 0 ≤ ∑ k, pd (unit k) u x ^ 2 -/ positivity)
    --> ⊢ ∑ i ∈ range NBl, BlW i * bs i x ≤ Kfree
    have := grid h (o := 0) (by omega) x
    --> this : 0 ≤ (if 0 = 0 then Kfree else -Ezero) + ∑ m ∈ range (TmN 0), TmC 0 m * tg m x
    rw [sum_congr (s₂ := range NBl) (g := fun j => -(BlW j * bs j x)) (by simp [TmN]) (by simp +contextual [TmC, tg_eq])] at this
    --> this : 0 ≤ (if 0 = 0 then Kfree else -Ezero) + ∑ j ∈ range NBl, -(BlW j * bs j x)
    simpa using this
  have B : 0 ≤ ∫ x, ∑ j ∈ range NBl, BlW j * (fa (BlZ j) * (bs j x * u x^2)) + Vt t x * u x^2 + ∑ a ∈ range 3, Heta a / 8 * (1 / ‖x - nuc a‖^2 * u x^2) := by
    apply integral_nonneg_of_ae
    --> ⊢ 0 ≤ᵐ[volume] fun x => …
    filter_upwards [ae_all_iff.2 fun a => volume.ae_ne (nuc a)] with x hx
    --> x : Space;  hx : ∀ (i : ℕ), x ≠ nuc i
    --> ⊢ 0 x ≤ ∑ j ∈ range NBl, BlW j * (fa (BlZ j) * (bs j x * u x ^ 2)) + Vt t x * u x ^ 2 + ∑ a ∈ range 3, Heta a / 8 * (1 / ‖x - nuc a‖ ^ 2 * u x ^ 2)
    simp only [← mul_assoc, ← sum_mul, ← add_mul]; refine mul_nonneg ?_ (sq_nonneg _)
    --> ⊢ 0 ≤ ∑ i ∈ range NBl, BlW i * fa (BlZ i) * bs i x + Vt t x + ∑ i ∈ range 3, Heta i / 8 * (1 / ‖x - nuc i‖ ^ 2)
    have G := grid h (o := 1) (by omega) x
    --> G : 0 ≤ (if 1 = 0 then Kfree else -Ezero) + ∑ m ∈ range (TmN 1), TmC 1 m * tg m x
    simp only [TmN, one_ne_zero, if_false] at G; rw [sum_range_add, sum_range_succ] at G
    --> G : 0 ≤ -Ezero + (∑ x_1 ∈ range NBl, TmC 1 x_1 * tg x_1 x + (∑ x_1 ∈ range (3 * GsN 5), TmC 1 (NBl + x_1) * tg (NBl + x_1) x + TmC 1 (NBl + 3 * GsN 5) * tg (NBl + 3 * GsN 5) x))
    have N (b a) : exp (-b * ‖x - nuc a‖^2) = _ := ga_eq b 0 0 (Zpos a) x
    --> N : ∀ (b : ℝ) (a : ℕ), rexp (-b * ‖x - nuc a‖ ^ 2) = ee b 0 (x.ofLp 0) * ee b 0 (x.ofLp 1) * ee b (Zpos a) (x.ofLp 2)
    have e1 : ∑ j ∈ range NBl, TmC 1 j * tg j x = ∑ j ∈ range NBl, BlW j * fa (BlZ j) * bs j x := sum_congr rfl (by simp +contextual [TmC, tg_eq])
    have e2 : ∑ j ∈ range (3 * GsN 5), TmC 1 (NBl + j) * tg (NBl + j) x = ∑ a ∈ range 3, gs (GsN 5) (Bco a) (GsB 4) ‖x - nuc a‖ := by
      simp only [gs, N]; rw [← sum_range_div_mod]; refine sum_congr rfl fun j hj => ?_
      --> j : ℕ;  hj : j ∈ range (3 * GsN 5)
      --> ⊢ TmC 1 (NBl + j) * tg (NBl + j) x = Bco (j / GsN 5) (j % GsN 5) * (ee |GsB 4 (j % GsN 5)| 0 (x.ofLp 0) * ee |GsB 4 (j % GsN 5)| 0 (x.ofLp 1) * ee |GsB 4 (j % GsN 5)| (Zpos (j / GsN 5)) (x.ofLp 2))
      simp [TmC, tg, TmA, TmP, ff, mem_range.1 hj]; /-> ⊢ Bco (j / GsN 5) (j % GsN 5) / 4 * ((ee |GsB 4 (j % GsN 5)| 0 (x.ofLp 0) + ee |GsB 4 (j % GsN 5)| 0 (x.ofLp 0)) * (ee |GsB 4 (j % GsN 5)| 0 (x.ofLp 1) + ee |GsB 4 (j % GsN 5)| 0 (x.ofLp 1)) * …) = Bco (j / GsN 5) (j % GsN 5) * (ee |GsB 4 (j % GsN 5)| 0 (x.ofLp 0) * ee |GsB 4 (j % GsN 5)| 0 (x.ofLp 1) * ee |GsB 4 (j % GsN 5)| (Zpos (j / GsN 5)) (x.ofLp 2)) -/ ring
    have e3 : TmC 1 (NBl + 3 * GsN 5) * tg (NBl + 3 * GsN 5) x = Tlow * pf x := by rw [pf, N]; simp [TmC, tg, TmA, TmP, ff]; /-> ⊢ Tlow / 4 * ((ee 0.1 0 (x.ofLp 0) + ee 0.1 0 (x.ofLp 0)) * (ee 0.1 0 (x.ofLp 1) + ee 0.1 0 (x.ofLp 1)) * ee 0.1 (Zpos 2) (x.ofLp 2)) = Tlow * (ee 0.1 0 (x.ofLp 0) * ee 0.1 0 (x.ofLp 1) * ee 0.1 (Zpos 2) (x.ofLp 2)) -/ ring
    have R := sum_le_sum fun a (ha : a ∈ range 3) => rad5 hr (norm_sub_pos_iff.2 (hx a)) (mem_range.1 ha)
    --> R : ∑ i ∈ range 3, gs (GsN 5) (Bco i) (GsB 4) ‖x - nuc i‖ ≤ ∑ i ∈ range 3, (gs (GsN 4) (Vco i) (GsB 4) ‖x - nuc i‖ + Heta i / 8 * (1 / ‖x - nuc i‖ ^ 2))
    rw [sum_add_distrib] at R; unfold Vt V0
    --> R : … ≤ ∑ x_1 ∈ range 3, gs (GsN 4) (Vco x_1) (GsB 4) ‖x - nuc x_1‖ + ∑ x_1 ∈ range 3, Heta x_1 / 8 * (1 / ‖x - nuc x_1‖ ^ 2)
    --> ⊢ 0 ≤ … + (∑ a ∈ range 3, gs (GsN 4) (Vco a) (GsB 4) ‖x - nuc a‖ + t * pf x - Ezero) + …
    have p0 : 0 ≤ pf x := exp_nonneg _
    linarith [mul_le_mul_of_nonneg_right ht p0]
  have C := sum_le_sum fun j (hj : j ∈ range NBl) => blob1 h (mem_range.1 hj) hu
  --> C : ∑ i ∈ range NBl, BlW i * (fa (BlZ i) * ∫ (x : Space), bs i x * u x ^ 2) ≤ ∑ i ∈ range NBl, ((BlW i * ∫ (x : Space), bs i x * gradSq u x) / 2 + ∑ b ∈ range 4, (∫ (x : Space), bl b i x * u x) ^ 2)
  have D := sum_le_sum fun a (ha : a ∈ range 3) => mul_le_mul_of_nonneg_left (hardyT hu (nuc a)) (by linarith [(hr.1.2.1 a (mem_range.1 ha)).2] : 0 ≤ Heta a / 8)
  --> D : ∑ i ∈ range 3, Heta i / 8 * ∫ (x : Space), 1 / ‖x - nuc i‖ ^ 2 * u x ^ 2 ≤ ∑ i ∈ range 3, Heta i / 8 * (4 * ∫ (x : Space), gradSq u x)
  revert A B; isplit; intro A B
  --> A : ∑ x ∈ range NBl, BlW x * ∫ (a : Space), bs x a * gradSq u a ≤ Kfree * ∫ (a : Space), gradSq u a
  --> B : 0 ≤ (∑ x ∈ range NBl, BlW x * (fa (BlZ x) * ∫ (a : Space), bs x a * u a ^ 2) + ∫ (a : Space), Vt t a * u a ^ 2) + ∑ x ∈ range 3, Heta x / 8 * ∫ (a : Space), 1 / ‖a - nuc x‖ ^ 2 * u a ^ 2
  --> ⊢ 0 ≤ ((Kin * ∫ (a : Space), gradSq u a) / 2 + ∫ (a : Space), Vt t a * u a ^ 2) + …
  rw [sum_add_distrib, ← sum_div, sum_comm] at C; rw [← sum_mul, ← sum_div] at D; unfold Kfree at A; /-> C : … ≤ (∑ i ∈ range NBl, BlW i * ∫ (x : Space), bs i x * gradSq u x) / 2 + ∑ y ∈ range 4, ∑ x ∈ range NBl, (∫ (x_1 : Space), bl y x x_1 * u x_1) ^ 2;  D : … ≤ (∑ i ∈ range 3, Heta i) / 8 * (4 * ∫ (x : Space), gradSq u x);  A : … ≤ (Kin - ∑ a ∈ range 3, Heta a) * ∫ (a : Space), gradSq u a -/ linarith
end BH
end
end

-- Module Gram
def Gram.Facts : Prop :=
  (((Numerics.«OT» (0 : ℕ)) = (0 : ℕ)) ∧ (∀ «k» : ℕ, «k» < Numerics.«NK» → (((Numerics.«OT» («k» + (1 : ℕ))) = ((Numerics.«OT» «k») + («k» + (1 : ℕ)))) ∧ (∀ «l» : ℕ, «l» < («k» + (1 : ℕ)) → (((Numerics.«TK» ((Numerics.«OT» «k») + «l»)) = «k») ∧ ((Numerics.«TL» ((Numerics.«OT» «k») + «l»)) = «l»)))))) ∧
  True
section
noncomputable section
namespace BH
open QM Finset Numerics
open Real hiding sqrt_le_sqrt
set_option maxHeartbeats 400000
theorem VB_nn (k) : 0 ≤ VB k := by unfold VB; /-> ⊢ 0 ≤ if k = 0 then 0 else if k = 1 then 0.1 else |GsB 4 (k - 2)| -/ positivity
def wf (x k : ℕ) (y : ℝ) := ∑ a ∈ range (NA x), VC x k a * exp (-VB k * (y - Zpos a)^2)
theorem iW (i d j c) {b} (hb : 0 ≤ b) : Integrable fun x => u1 i d x * u1 j 0 x * exp (-b * (x - c)^2) := by
  simpa only [HermiteGaussian.D_zero] using int_uD i d j 0 c hb
theorem J1F_eq (x i j d k) : J1F x i j d k = ∫ y, u1 i d y * u1 j 0 y * wf x k y := by
  simp only [wf, mul_sum, mul_left_comm _ (VC _ _ _)]
  --> ⊢ J1F x i j d k = ∫ (y : ℝ), ∑ x_1 ∈ range (NA x), VC x k x_1 * (u1 i d y * u1 j 0 y * rexp (-VB k * (y - Zpos x_1) ^ 2))
  rw [integral_finsetSum _ fun _ _ => (iW _ _ _ _ (VB_nn _)).const_mul _]
  --> ⊢ J1F x i j d k = ∑ i_1 ∈ range (NA x), ∫ (a : ℝ), VC x k i_1 * (u1 i d a * u1 j 0 a * rexp (-VB k * (a - Zpos i_1) ^ 2))
  simp only [J1F, integral_const_mul, Wg1_eq _ _ _ _ (VB_nn _)]
theorem J2F_eq (x i j k l) : J2F x i j k l = ∫ y, u1 i 0 y * u1 j 0 y * (wf x k y * wf x l y) := by
  have a := VB_nn k; have b := VB_nn l; have c := add_nonneg a b
  --> a : 0 ≤ VB k;  b : 0 ≤ VB l;  c : 0 ≤ VB k + VB l
  have T : Th k l * (VB k + VB l) = VB l := by unfold Th; split_ifs with e; linarith; /-> e : ¬VB k + VB l = 0  ⊢ VB l / (VB k + VB l) * (VB k + VB l) = VB l -/ field_simp
  have E (y) : u1 i 0 y * u1 j 0 y * (wf x k y * wf x l y) = ∑ a ∈ range (NA x), ∑ b ∈ range (NA x), W2c x k l a b * (u1 i 0 y * u1 j 0 y * exp (-(VB k + VB l) * (y - W2z k l a b)^2)) := by
    rw [wf, wf, sum_mul_sum]; simp only [mul_sum]; refine sum_congr rfl fun a _ => sum_congr rfl fun b _ => ?_
    --> a : ℕ;  x✝¹ : a ∈ range (NA x);  b : ℕ;  x✝ : b ∈ range (NA x)
    --> ⊢ u1 i 0 y * u1 j 0 y * (VC x k a * rexp (-VB k * (y - Zpos a) ^ 2) * (VC x l b * rexp (-VB l * (y - Zpos b) ^ 2))) = …
    rw [W2c, memo (by rintro rfl; simp), mul_left_comm (_ * exp _) (u1 _ _ _ * _)]; congr 1
    --> ⊢ … * … = VC x k a * VC x l b * rexp (-VB k * Th k l * (Zpos a - Zpos b) ^ 2) * …
    rw [mul_mul_mul_comm, mul_assoc (_ * _), ← exp_add, ← exp_add, W2z]; congr 2
    --> ⊢ -VB k * (y - Zpos a) ^ 2 + -VB l * (y - Zpos b) ^ 2 = -VB k * Th k l * (Zpos a - Zpos b) ^ 2 + -(VB k + VB l) * (y - (Zpos a + Th k l * (Zpos b - Zpos a))) ^ 2
    linear_combination (-2 * (y - Zpos a) * (Zpos b - Zpos a) + (Th k l + 1) * (Zpos b - Zpos a)^2) * T
  simp only [E]
  --> ⊢ J2F x i j k l = ∫ (y : ℝ), ∑ a ∈ range (NA x), ∑ b ∈ range (NA x), W2c x k l a b * (u1 i 0 y * u1 j 0 y * rexp (-(VB k + VB l) * (y - W2z k l a b) ^ 2))
  rw [integral_finsetSum _ fun _ _ => integrable_finsetSum _ fun _ _ => (iW _ _ _ _ c).const_mul _]
  --> ⊢ J2F x i j k l = ∑ i_1 ∈ range (NA x), ∫ (a : ℝ), ∑ i_2 ∈ range (NA x), W2c x k l i_1 i_2 * (u1 i 0 a * u1 j 0 a * rexp (-(VB k + VB l) * (a - W2z k l i_1 i_2) ^ 2))
  simp only [J2F]; rw [mul_sum]; sc
  --> x✝ : x✝¹ ∈ range (NA x)
  --> ⊢ (√(π / (fa i + fa j + (VB k + VB l))) * ∑ b ∈ range (NA x), if VC x k x✝¹ = 0 ∨ VC x l b = 0 then 0 else W2c x k l x✝¹ b * ∑ t ∈ range (ft i), ∑ s ∈ range (ft j), Hsum i 0 j t s (-((fa i + fa j) * (VB k + VB l) / (fa i + fa j + (VB k + VB l)))) (Pc i j t s - W2z k l x✝¹ b)) = ∫ (a : ℝ), ∑ i_1 ∈ range (NA x), W2c x k l x✝¹ i_1 * (u1 i 0 a * u1 j 0 a * rexp (-(VB k + VB l) * (a - W2z k l x✝¹ i_1) ^ 2))
  rw [integral_finsetSum _ fun _ _ => (iW _ _ _ _ c).const_mul _, mul_sum]; sc
  --> x✝² : x✝³ ∈ range (NA x)
  --> ⊢ (… * if VC x k x✝³ = 0 ∨ VC x l x✝¹ = 0 then 0 else W2c x k l x✝³ x✝¹ * ∑ t ∈ range (ft i), ∑ s ∈ range (ft j), Hsum i 0 j t s … (Pc i j t s - W2z k l x✝³ x✝¹)) = ∫ (a : ℝ), W2c x k l x✝³ x✝¹ * (u1 i 0 a * u1 j 0 a * rexp (-(VB k + VB l) * (a - W2z k l x✝³ x✝¹) ^ 2))
  rw [memo (by rintro (e | e) <;> simp [W2c, e]), integral_const_mul, ← Wg1_eq _ _ _ _ c, mul_left_comm]; /-> ⊢ W2c x k l x✝³ x✝¹ * (… * …) = W2c x k l x✝³ x✝¹ * Wg1 i j 0 (VB k + VB l) (W2z k l x✝³ x✝¹) -/ rfl
def wk (k : ℕ) (x : Space) := ∏ a : Fin 3, wf (a / 2) k (x a)
theorem wk_eq (k x) : wk k x = ∑ a ∈ range 3, VC 1 k a * exp (-VB k * ‖x - nuc a‖^2) := by
  have N (b a) : exp (-b * ‖x - nuc a‖^2) = _ := ga_eq b 0 0 (Zpos a) x
  --> N : ∀ (b : ℝ) (a : ℕ), rexp (-b * ‖x - nuc a‖ ^ 2) = ee b 0 (x.ofLp 0) * ee b 0 (x.ofLp 1) * ee b (Zpos a) (x.ofLp 2)
  have z : Zpos 0 = 0 := by simp [Zpos]
  have o (a) : VC 0 k a = 1 := by simp [VC]
  simp only [N]; simp [wk, Fin.prod_univ_three, wf, NA, z, o, ee, mul_sum]; sc; /-> x✝ : x✝¹ ∈ range 3  ⊢ rexp (-(VB k * x.ofLp 0 ^ 2)) * rexp (-(VB k * x.ofLp 1 ^ 2)) * (VC 1 k x✝¹ * rexp (-(VB k * (x.ofLp 2 - Zpos x✝¹) ^ 2))) = VC 1 k x✝¹ * (rexp (-(VB k * x.ofLp 0 ^ 2)) * rexp (-(VB k * x.ofLp 1 ^ 2)) * rexp (-(VB k * (x.ofLp 2 - Zpos x✝¹) ^ 2))) -/ ring
@[fun_prop] theorem slow_wk (k) : Slow (wk k) := by
  rw [funext (wk_eq k)]
  --> ⊢ Slow fun x => ∑ a ∈ range 3, VC 1 k a * rexp (-VB k * ‖x - nuc a‖ ^ 2)
  exact Slow.sum _ fun a _ => ((Tempered.id.sub (.const (nuc a))).gaussian (VB_nn k)).slow.const_mul _
theorem Vt_eq (e x) : Vt (Tval e) x = ∑ k ∈ range NK, VM e k * wk k x := by
  rw [NK, sum_range_succ', sum_range_succ']; simp [VM, wk_eq, VC, VB, Vt, V0, gs, pf]; rw [sum_comm]; /-> ⊢ ∑ y ∈ range (GsN 4), ∑ x_1 ∈ range 3, Vco x_1 y * rexp (-(|GsB 4 y| * ‖x - nuc x_1‖ ^ 2)) + Tval e * rexp (-(0.1 * ‖x - nuc 2‖ ^ 2)) - Ezero = ∑ x_1 ∈ range (GsN 4), ∑ x_2 ∈ range 3, Vco x_2 x_1 * rexp (-(|GsB 4 x_1| * ‖x - nuc x_2‖ ^ 2)) + Tval e * rexp (-(0.1 * ‖x - nuc 2‖ ^ 2)) + -Ezero -/ ring
theorem pr3 (i) : pr i (dl 3) = p0 i := by ext; /-> x✝ : Space  ⊢ pr i (dl 3) x✝ = p0 i x✝ -/ simp [pr, dl, Fin.prod_univ_three]
theorem G0_eq (x y z a u v w c) : G0 x y z a u v w c = ∫ r, pr (Pick x y z) (dl a) r * pr (Pick u v w) (dl c) r := by
  have L (x i d j c) : J0L x i d j c = Ov1 i d j c := memo (hit fun _ i _ j _ => Ov1 i d j c)
  simp [G0, L, pr_ov, prod_range_succ, Pick, dl, Dd]
theorem G1_eq (e x y z a u v w) : G1 e x y z a u v w = ∫ r, pr (Pick x y z) (dl a) r * p0 (Pick u v w) r * Vt (Tval e) r := by
  have L {r x i j} (h : Hit 9 r x i 0 j 0 = 1) (d k) : J1T r d k = J1F x i j d k := hit (fun x i _ j _ => J1F x i j d k) h
  refine (memo fun h => by simp only [L h.1, L h.2.1, L h.2.2]).trans ?_
  --> ⊢ ∑ k ∈ range NK, VM e k * (J1F 0 x u (Dd a 0) k * J1F 0 y v (Dd a 1) k * J1F 1 z w (Dd a 2) k) = …
  simp only [Vt_eq, mul_sum, mul_left_comm _ (VM _ _)]; isplit
  --> ⊢ … = ∑ x_1 ∈ range NK, VM e x_1 * ∫ (a_1 : Space), pr (Pick x y z) (dl a) a_1 * p0 (Pick u v w) a_1 * wk x_1 a_1
  refine sum_congr rfl fun k _ => ?_
  --> k : ℕ;  x✝ : k ∈ range NK  ⊢ … = VM e k * ∫ (a_1 : Space), … * wk k a_1
  erw [pr_w _ _ _ _ fun a => wf (a/2) k]; /-> ⊢ … = VM e k * ∏ k_1 ∈ range 3, ∫ (x_1 : ℝ), u1 (Pick x y z k_1) (dl a k_1) x_1 * u1 (Pick u v w k_1) 0 x_1 * wf (k_1 / 2) k x_1 -/ simp [J1F_eq, prod_range_succ, Pick, dl, Dd]
theorem G2_eq (h : Gram.Facts) (e x y z u v w) : G2 e x y z u v w = ∫ r, p0 (Pick x y z) r * p0 (Pick u v w) r * (Vt (Tval e) r)^2 := by
  have L {x i j} (h : Hi8 x i j = 1) (m) : J2T (En8 i j) m = J2F x i j (TK m) (TL m) := (hit (fun x i _ j _ => J2F x i j (TK m) (TL m)) h).trans <| by
    --> i j : ℕ;  h : Hi8 x i j = 1;  m : ℕ
    --> ⊢ J2F x (max i j) (min i j) (TK m) (TL m) = J2F x i j (TK m) (TL m)
    rcases le_total i j with h | h <;> simp [h, J2F_eq, mul_comm (u1 i 0 _)]
  refine (memo fun h => by simp only [L h.1, L h.2.1, L h.2.2]).trans ?_
  --> ⊢ ∑ m ∈ range (OT NK), VM2 e m * (J2F 0 x u (TK m) (TL m) * J2F 0 y v (TK m) (TL m) * J2F 1 z w (TK m) (TL m)) = …
  have Q (r) (n) (hn : n ≤ NK) : (∑ k ∈ range n, VM e k * wk k r)^2 = ∑ m ∈ range (OT n), VM2 e m * (wk (TK m) r * wk (TL m) r) := by
    induction n with
    --> hn : 0 ≤ NK
    --> ⊢ (∑ k ∈ range 0, VM e k * wk k r) ^ 2 = ∑ m ∈ range (OT 0), VM2 e m * (wk (TK m) r * wk (TL m) r)
    | zero => simp [h.1.1]
    | succ n ih =>
      --> ih : n ≤ NK → (∑ k ∈ range n, VM e k * wk k r) ^ 2 = ∑ m ∈ range (OT n), VM2 e m * (wk (TK m) r * wk (TL m) r)
      --> hn : n + 1 ≤ NK
      --> ⊢ (∑ k ∈ range (n + 1), VM e k * wk k r) ^ 2 = ∑ m ∈ range (OT (n + 1)), VM2 e m * (wk (TK m) r * wk (TL m) r)
      obtain ⟨a, b⟩ := h.1.2 n hn
      --> a : OT (n + 1) = OT n + (n + 1);  b : ∀ l < n + 1, TK (OT n + l) = n ∧ TL (OT n + l) = l
      rw [a, sum_range_add _ (OT n), ← ih (by omega), sum_range_succ, sum_range_succ, add_sq, add_assoc]; congr 2
      --> ⊢ (2 * ∑ x ∈ range n, VM e x * wk x r) * (VM e n * wk n r) = ∑ x ∈ range n, VM2 e (OT n + x) * (wk (TK (OT n + x)) r * wk (TL (OT n + x)) r)
      · rw [mul_sum, sum_mul]; refine sum_congr rfl fun l hl => ?_
        --> l : ℕ;  hl : l ∈ range n
        --> ⊢ 2 * (VM e l * wk l r) * (VM e n * wk n r) = VM2 e (OT n + l) * (wk (TK (OT n + l)) r * wk (TL (OT n + l)) r)
        rw [mem_range] at hl; simp [VM2, b l (by omega), hl.ne']; /-> hl : l < n  ⊢ 2 * (VM e l * wk l r) * (VM e n * wk n r) = 2 * VM e n * VM e l * (wk n r * wk l r) -/ ring
      --> ⊢ (VM e n * wk n r) ^ 2 = VM2 e (OT n + n) * (wk (TK (OT n + n)) r * wk (TL (OT n + n)) r)
      · simp [VM2, b n (by omega)]; /-> ⊢ (VM e n * wk n r) ^ 2 = VM e n * VM e n * (wk n r * wk n r) -/ ring
  simp only [Vt_eq, Q _ _ le_rfl, mul_sum, mul_left_comm _ (VM2 _ _)]; isplit
  --> ⊢ … = ∑ x_1 ∈ range (OT NK), VM2 e x_1 * ∫ (a : Space), p0 (Pick x y z) a * p0 (Pick u v w) a * (wk (TK x_1) a * wk (TL x_1) a)
  refine sum_congr rfl fun m _ => ?_
  --> m : ℕ;  x✝ : m ∈ range (OT NK)  ⊢ … = VM2 e m * ∫ (a : Space), … * (wk (TK m) a * wk (TL m) a)
  simp only [wk, ← prod_mul_distrib]
  --> ⊢ … = VM2 e m * ∫ (a : Space), … * ∏ x, wf (↑x / 2) (TK m) (a.ofLp x) * wf (↑x / 2) (TL m) (a.ofLp x)
  erw [pr_w _ _ _ _ fun a y => wf (a/2) (TK m) y * wf (a/2) (TL m) y]; /-> ⊢ … = VM2 e m * ∏ k ∈ range 3, ∫ (x_1 : ℝ), u1 (Pick x y z k) 0 x_1 * u1 (Pick u v w k) 0 x_1 * (wf (k / 2) (TK m) x_1 * wf (k / 2) (TL m) x_1) -/ simp [J2F_eq, prod_range_succ, Pick]
def ip (f g : Space → ℝ) := ∫ x, f x * g x
theorem ip_c (f g) : ip f g = ip g f := by simp only [ip, mul_comm]
def HP (e : ℕ) (i : ℕ → ℕ) (x : Space) := -Kin / 2 * ∑ a ∈ range 3, pr i (dl a) x + Vt (Tval e) x * p0 i x
@[fun_prop] theorem rapid_HP (e i) : Rapid (HP e i) := by unfold HP; /-> ⊢ Rapid fun x => -Kin / 2 * ∑ a ∈ range 3, pr i (dl a) x + Vt (Tval e) x * p0 i x -/ fun_prop
theorem GH2 (x y z u v w) : GH 2 x y z u v w = ip (p0 (Pick x y z)) (p0 (Pick u v w)) := by simp only [GH, if_true, G0_eq, pr3, ip]
theorem HP_ip (e i) {u} (hu : Rapid u) : ip (HP e i) u = -Kin / 2 * (∑ a ∈ range 3, ∫ x, pr i (dl a) x * u x) + ∫ x, Vt (Tval e) x * (p0 i x * u x) := by
  simp only [ip, HP, add_mul, mul_assoc, sum_mul]; /-> ⊢ ∫ (x : Space), -Kin / 2 * ∑ i_1 ∈ range 3, pr i (dl i_1) x * u x + Vt (Tval e) x * (p0 i x * u x) = … -/ isplit
theorem GH_eq {e} (he : e < 2) (x y z u v w) : GH e x y z u v w = ip (HP e (Pick x y z)) (p0 (Pick u v w)) := by
  rw [HP_ip _ _ (by fun_prop)]; /-> ⊢ GH e x y z u v w = (-Kin / 2 * ∑ a ∈ range 3, ∫ (x_1 : Space), pr (Pick x y z) (dl a) x_1 * p0 (Pick u v w) x_1) + ∫ (x_1 : Space), Vt (Tval e) x_1 * (p0 (Pick x y z) x_1 * p0 (Pick u v w) x_1) -/ simp only [GH, he.ne, if_false, G0_eq, G1_eq, pr3, mul_comm _ (Vt _ _)]
theorem GHH_eq (h : Gram.Facts) (e x y z u v w) : GHH e x y z u v w = ip (HP e (Pick x y z)) (HP e (Pick u v w)) := by
  simp only [GHH, G0_eq, G1_eq, G2_eq h]
  --> ⊢ -Kin / 2 * ∑ x_1 ∈ range 3, (((-Kin / 2 * ∑ x_2 ∈ range 3, ∫ (r : Space), pr (Pick x y z) (dl x_1) r * pr (Pick u v w) (dl x_2) r) + ∫ (r : Space), pr (Pick x y z) (dl x_1) r * p0 (Pick u v w) r * Vt (Tval e) r) + ∫ (r : Space), pr (Pick u v w) (dl x_1) r * p0 (Pick x y z) r * Vt (Tval e) r) + ∫ (r : Space), p0 (Pick x y z) r * p0 (Pick u v w) r * Vt (Tval e) r ^ 2 = …
  generalize Pick x y z = i; generalize Pick u v w = j
  --> i j : ℕ → ℕ
  --> ⊢ -Kin / 2 * ∑ x ∈ range 3, (((-Kin / 2 * ∑ x_1 ∈ range 3, ∫ (r : Space), pr i (dl x) r * pr j (dl x_1) r) + ∫ (r : Space), pr i (dl x) r * p0 j r * Vt (Tval e) r) + ∫ (r : Space), pr j (dl x) r * p0 i r * Vt (Tval e) r) + ∫ (r : Space), p0 i r * p0 j r * Vt (Tval e) r ^ 2 = ip (HP e i) (HP e j)
  have E (r) : HP e i r * HP e j r = -Kin / 2 * ∑ a ∈ range 3, (-Kin / 2 * ∑ c ∈ range 3, pr i (dl a) r * pr j (dl c) r + pr i (dl a) r * p0 j r * Vt (Tval e) r + pr j (dl a) r * p0 i r * Vt (Tval e) r) + p0 i r * p0 j r * Vt (Tval e) r ^ 2 := by
    simp only [HP, sum_range_succ, sum_range_zero]; ring
  simp only [ip, E]; /-> ⊢ … = ∫ (x : Space), -Kin / 2 * ∑ a ∈ range 3, (-Kin / 2 * ∑ c ∈ range 3, pr i (dl a) x * pr j (dl c) x + pr i (dl a) x * p0 j x * Vt (Tval e) x + pr j (dl a) x * p0 i x * Vt (Tval e) x) + p0 i x * p0 j x * Vt (Tval e) x ^ 2 -/ isplit
def hq (e : ℕ) (u v : Space → ℝ) := Kin * form₁ (fun _ => 0) u v + ∫ x, Vt (Tval e) x * (u x * v x)
theorem hq_c (e u v) : hq e u v = hq e v u := by unfold hq; rw [form₁_comm]; /-> ⊢ Kin * form₁ (fun x => 0) v u + ∫ (x : Space), Vt (Tval e) x * (u x * v x) = Kin * form₁ (fun x => 0) v u + ∫ (x : Space), Vt (Tval e) x * (v x * u x) -/ simp only [mul_comm (u _)]
theorem hq_p0 (e i) {u} (hu : Trial u) : hq e (p0 i) u = ip (HP e i) u := by rw [HP_ip _ _ hu.rapid, hq, kin_pr _ hu]; /-> ⊢ Kin * (-(1 / 2) * ∑ a ∈ range 3, ∫ (x : Space), pr i (dl a) x * u x) + ∫ (x : Space), Vt (Tval e) x * (p0 i x * u x) = (-Kin / 2 * ∑ a ∈ range 3, ∫ (x : Space), pr i (dl a) x * u x) + ∫ (x : Space), Vt (Tval e) x * (p0 i x * u x) -/ ring
def lc (n : ℕ) (c : ℕ → ℝ) (f : ℕ → Space → ℝ) (x : Space) := ∑ i ∈ range n, c i * f i x
theorem trial_lc {n c f} (h : ∀ i, Trial (f i)) : Trial (lc n c f) := .sum _ fun _ _ => (h _).const_mul _
theorem rapid_lc {n c f} (h : ∀ i, Rapid (f i)) : Rapid (lc n c f) := .sum _ fun _ _ => (h _).const_mul _
theorem ip_lc {n c f u} (h : ∀ i, Rapid (f i)) (hu : Rapid u) : ip (lc n c f) u = ∑ i ∈ range n, c i * ip (f i) u := by
  simp only [ip, lc, sum_mul, mul_assoc, ← integral_const_mul]
  exact integral_finsetSum _ fun i _ => ((h i).mul_slow hu.slow).integrable.const_mul _
theorem ip_lc' {n c f u} (h : ∀ i, Rapid (f i)) (hu : Rapid u) : ip u (lc n c f) = ∑ i ∈ range n, c i * ip u (f i) := by simp only [ip_c u, ip_lc h hu]
theorem hq_lc {e n c f u} (h : ∀ i, Trial (f i)) (hu : Trial u) : hq e (lc n c f) u = ∑ i ∈ range n, c i * hq e (f i) u := by
  have := ip_lc (n := n) (c := c) (fun i => (h i).rapid) (hu.rapid.slow_mul (slow_Vt (Tval e)))
  --> this : (ip (lc n c f) fun x => Vt (Tval e) x * u x) = ∑ i ∈ range n, c i * ip (f i) fun x => Vt (Tval e) x * u x
  simp only [ip] at this
  --> this : ∫ (x : Space), lc n c f x * (Vt (Tval e) x * u x) = ∑ i ∈ range n, c i * ∫ (x : Space), f i x * (Vt (Tval e) x * u x)
  simp only [hq, mul_left_comm (Vt _ _), this]; unfold lc
  --> ⊢ Kin * form₁ (fun x => 0) (fun x => ∑ i ∈ range n, c i * f i x) u + ∑ i ∈ range n, c i * ∫ (x : Space), f i x * (Vt (Tval e) x * u x) = ∑ x ∈ range n, c x * (Kin * form₁ (fun x => 0) (f x) u + ∫ (x_1 : Space), f x x_1 * (Vt (Tval e) x_1 * u x_1))
  rw [form₁_sum (by fun_prop) _ _ (fun _ _ => h _) hu, mul_sum, ← sum_add_distrib]; sc; /-> x✝ : x✝¹ ∈ range n  ⊢ Kin * (c x✝¹ * form₁ (fun x => 0) (f x✝¹) u) + c x✝¹ * ∫ (x : Space), f x✝¹ x * (Vt (Tval e) x * u x) = c x✝¹ * (Kin * form₁ (fun x => 0) (f x✝¹) u + ∫ (x : Space), f x✝¹ x * (Vt (Tval e) x * u x)) -/ ring
theorem hq_self (e) {u} (hu : Trial u) : hq e u u = Kin * (∫ x, gradSq u x) / 2 + ∫ x, Vt (Tval e) x * u x^2 := by
  rw [hq, form₁_self (by fun_prop) hu]; simp [sq]; /-> ⊢ Kin * ((∫ (x : Space), gradSq u x) / 2) = (Kin * ∫ (x : Space), gradSq u x) / 2 -/ ring
def P4 (b : ℕ) (f : Space → ℝ) := ∀ k : Fin 3, k.1 < 2 → Par k (b / 2^k.1) f
theorem P4.orth {b c f g} (h : P4 b f) (h' : P4 c g) (hb : b < 4) (hc : c < 4) (n : b ≠ c) : ip f g = 0 := by
  by_cases e : b % 2 = c % 2
  --> e : b % 2 = c % 2
  · exact (h 1 (by decide)).orth (h' 1 (by decide)) (by simp; /-> ⊢ ¬b / 2 % 2 = c / 2 % 2 -/ omega)
  --> e : ¬b % 2 = c % 2
  · exact (h 0 (by decide)).orth (h' 0 (by decide)) (by simpa)
theorem P4.lc {b n c f} (h : ∀ i < n, P4 b (f i)) : P4 b (lc n c f) := fun k hk => .sum fun i hi => (h i hi k hk).mul _
theorem P4_pr {b x y} (hx : Par1 x = b % 2) (hy : Par1 y = b / 2 % 2) (z d) : P4 b (pr (Pick x y z) d) := fun k hk => par_pr (by fin_cases k <;> simp_all [Pick]) d
theorem P4_HP {b i} (h : ∀ d, P4 b (pr i d)) (e) : P4 b (HP e i) := fun k hk => by
  --> ⊢ Par k (b / 2 ^ ↑k) (HP e i)
  refine ((Par.sum fun a _ => h (dl a) k hk).mul _).add fun x => ?_
  --> x : Space
  --> ⊢ Vt (Tval e) ((rf k) x) * p0 i ((rf k) x) = (-1) ^ (b / 2 ^ ↑k) * (Vt (Tval e) x * p0 i x)
  have : Vt (Tval e) (rf k x) = Vt (Tval e) x := by
    simp only [Vt_eq, wk_eq, nuc_sq]; /-> ⊢ ∑ x_1 ∈ range NK, VM e x_1 * ∑ x_2 ∈ range 3, VC 1 x_1 x_2 * rexp (-VB x_1 * (((rf k) x).ofLp 0 ^ 2 + ((rf k) x).ofLp 1 ^ 2 + (((rf k) x).ofLp 2 - Zpos x_2) ^ 2)) = ∑ x_1 ∈ range NK, VM e x_1 * ∑ x_2 ∈ range 3, VC 1 x_1 x_2 * rexp (-VB x_1 * (x.ofLp 0 ^ 2 + x.ofLp 1 ^ 2 + (x.ofLp 2 - Zpos x_2) ^ 2)) -/ fin_cases k <;> simp at hk ⊢
  simp only [this, p0, h _ k hk x]; /-> ⊢ Vt (Tval e) x * ((-1) ^ (b / 2 ^ ↑k) * pr i (fun x => 0) x) = (-1) ^ (b / 2 ^ ↑k) * (Vt (Tval e) x * pr i (fun x => 0) x) -/ ring
theorem goer {e} {γ : ℝ} (hγ : 0 < γ) (B : ∀ u, Trial u → 0 ≤ hq e u u + ∑ b ∈ range 4, ∑ j ∈ range NBl, ip (bl b j) u ^ 2)
    (v H r : ℕ → Space → ℝ) (hv : ∀ b, Trial (v b)) (hH : ∀ b, Rapid (H b)) (hr : ∀ b, Rapid (r b)) (E : ∀ b u, Trial u → hq e (v b) u = ip (H b) u)
    (P : ∀ b < 4, P4 b (v b) ∧ P4 b (H b) ∧ P4 b (r b) ∧ ∀ j < NBl, P4 b (bl b j)) {u} (hu : Trial u) :
    ∑ b ∈ range 4, (2 * (ip (H b) u - ip (r b) u) - (ip (H b) (v b) + ip (r b) (r b) / γ) - ∑ j ∈ range NBl, (ip (bl b j) u - ip (bl b j) (v b))^2) ≤ hq e u u + γ * ip u u := by
  have one {b f g} (hb : b ∈ range 4) (hf : Rapid f) (hg : ∀ c, Rapid (g c)) (p : P4 b f) (q : ∀ c < 4, P4 c (g c)) : ip f (lc 4 1 g) = ip f (g b) := by
    rw [ip_lc' hg hf, sum_eq_single_of_mem b hb fun c hc n => by rw [p.orth (q c (mem_range.1 hc)) (mem_range.1 hb) (mem_range.1 hc) n.symm, mul_zero]]; /-> ⊢ 1 b * ip f (g b) = ip f (g b) -/ simp
  have hV : Trial (lc 4 1 v) := trial_lc hv
  have hR : Rapid (lc 4 1 r) := rapid_lc hr
  have tw (i : ℕ) : Trial (if i = 0 then u else lc 4 1 v) := by split_ifs <;> assumption
  have A := B _ (trial_lc (n := 2) (c := fun i => (-1)^i) tw)
  --> A : 0 ≤ hq e (lc 2 (fun i => (-1) ^ i) fun i => if i = 0 then u else lc 4 1 v) (lc 2 (fun i => (-1) ^ i) fun i => if i = 0 then u else lc 4 1 v) + ∑ b ∈ range 4, ∑ j ∈ range NBl, ip (bl b j) (lc 2 (fun i => (-1) ^ i) fun i => if i = 0 then u else lc 4 1 v) ^ 2
  rw [hq_lc tw (trial_lc tw)] at A
  --> A : 0 ≤ ∑ i ∈ range 2, (-1) ^ i * hq e (if i = 0 then u else lc 4 1 v) … + …
  simp only [hq_c e _ (lc 2 _ _), hq_lc tw (tw _), ip_lc' (fun i => (tw i).rapid) (trial_bl _ _).rapid, sum_range_succ _ 1, sum_range_one, if_true, one_ne_zero, if_false, pow_zero, pow_one, one_mul, neg_one_mul, ← sub_eq_add_neg, hq_c e u (lc 4 1 v)] at A
  --> A : 0 ≤ hq e u u - hq e (lc 4 1 v) u - (hq e (lc 4 1 v) u - hq e (lc 4 1 v) (lc 4 1 v)) + ∑ x ∈ range 4, ∑ x_1 ∈ range NBl, (ip (bl x x_1) u - ip (bl x x_1) (lc 4 1 v)) ^ 2
  have a1 : hq e (lc 4 1 v) u = ∑ b ∈ range 4, ip (H b) u := by simp [hq_lc hv hu, E _ _ hu]
  have a2 : hq e (lc 4 1 v) (lc 4 1 v) = ∑ b ∈ range 4, ip (H b) (v b) := by
    rw [hq_lc hv hV]; refine sum_congr rfl fun b hb => ?_
    --> b : ℕ;  hb : b ∈ range 4  ⊢ 1 b * hq e (v b) (lc 4 1 v) = ip (H b) (v b)
    rw [E _ _ hV, one hb (hH b) (fun c => (hv c).rapid) (P b (mem_range.1 hb)).2.1 fun c hc => (P c hc).1]; /-> ⊢ 1 b * ip (H b) (v b) = ip (H b) (v b) -/ simp
  have a3 : ∑ b ∈ range 4, ∑ j ∈ range NBl, (ip (bl b j) u - ip (bl b j) (lc 4 1 v))^2 = ∑ b ∈ range 4, ∑ j ∈ range NBl, (ip (bl b j) u - ip (bl b j) (v b))^2 :=
    sum_congr rfl fun b hb => sum_congr rfl fun j hj => by rw [one hb (trial_bl _ _).rapid (fun c => (hv c).rapid) ((P b (mem_range.1 hb)).2.2.2 j (mem_range.1 hj)) fun c hc => (P c hc).1]
  have a4 : ip (lc 4 1 r) u = ∑ b ∈ range 4, ip (r b) u := by simp [ip_lc hr hu.rapid]
  have a5 : ip (lc 4 1 r) (lc 4 1 r) = ∑ b ∈ range 4, ip (r b) (r b) := by
    rw [ip_lc hr hR]; refine sum_congr rfl fun b hb => ?_
    --> b : ℕ;  hb : b ∈ range 4  ⊢ 1 b * ip (r b) (lc 4 1 r) = ip (r b) (r b)
    rw [one hb (hr b) hr (P b (mem_range.1 hb)).2.2.1 fun c hc => (P c hc).2.2.1]; /-> ⊢ 1 b * ip (r b) (r b) = ip (r b) (r b) -/ simp
  have C (R) (hR : Rapid R) : 0 ≤ γ * ip u u + 2 * ip R u + ip R R / γ := by
    have : 0 ≤ ∫ x, γ * (u x * u x) + 2 * (R x * u x) + R x * R x / γ := integral_nonneg fun x => (by positivity : 0 ≤ (γ * u x + R x)^2 / γ).trans_eq (by field_simp; /-> x : Space  ⊢ (γ * u x + R x) ^ 2 = γ * u x * (γ * u x + R x * 2) + R x ^ 2 -/ ring)
    revert this; isplit; /-> ⊢ 0 ≤ ((γ * ∫ (a : Space), u a * u a) + 2 * ∫ (a : Space), R a * u a) + (∫ (a : Space), R a * R a) / γ → … -/ exact id
  have := C _ hR; rw [a4, a5] at this
  --> this : 0 ≤ γ * ip u u + 2 * ∑ b ∈ range 4, ip (r b) u + (∑ b ∈ range 4, ip (r b) (r b)) / γ
  simp only [sum_sub_distrib, sum_add_distrib, ← mul_sum, ← sum_div]; /-> ⊢ 2 * (∑ x ∈ range 4, ip (H x) u - ∑ x ∈ range 4, ip (r x) u) - (∑ x ∈ range 4, ip (H x) (v x) + (∑ i ∈ range 4, ip (r i) (r i)) / γ) - ∑ x ∈ range 4, ∑ j ∈ range NBl, (ip (bl x j) u - ip (bl x j) (v x)) ^ 2 ≤ hq e u u + γ * ip u u -/ linarith
end BH
end
end

-- Module Eri
section
noncomputable section
namespace BH
open QM Finset Numerics
open Real hiding sqrt_le_sqrt
def Pr (f g : Space → ℝ) (y : Config 2) : ℝ := f (y 0) * g (y 1)
theorem rapid_Pr {f g} (hf : Trial f) (hg : Trial g) : Rapid (Pr f g) := by unfold Pr; fun_prop
def EE (w : ℝ → ℝ) (a b c d : Space → ℝ) : ℝ := ∫ y : Config 2, w ‖y 0 - y 1‖ * (Pr a b y * Pr c d y)
theorem two_eq (F : Space → Space → ℝ) : ∫ y : Config 2, F (y 0) (y 1) = ∫ p : Space × Space, F p.1 p.2 ∂(.prod volume volume) :=
  (measurePreserving_finTwoArrow (volume : Measure Space)).integral_comp (MeasurableEquiv.measurableEmbedding _) fun p => F p.1 p.2
theorem EE_s (w a b c d) : EE w a b c d = EE w b a d c := by
  unfold EE Pr; rw [two_eq fun x y => w ‖x - y‖ * (a x * b y * (c x * d y)), two_eq fun x y => w ‖x - y‖ * (b x * a y * (d x * c y)), ← integral_prod_swap]
  --> ⊢ ∫ (z : Space × Space), w ‖z.swap.1 - z.swap.2‖ * (a z.swap.1 * b z.swap.2 * (c z.swap.1 * d z.swap.2)) ∂volume.prod volume = ∫ (p : Space × Space), w ‖p.1 - p.2‖ * (b p.1 * a p.2 * (d p.1 * c p.2)) ∂volume.prod volume
  congr! 2 with p; simp only [Prod.swap, norm_sub_rev p.1]; /-> p : Space × Space  ⊢ w ‖p.2 - p.1‖ * (a p.2 * b p.1 * (c p.2 * d p.1)) = w ‖p.2 - p.1‖ * (b p.1 * a p.2 * (d p.1 * c p.2)) -/ ring
theorem EE_c (w a b c d) : EE w a b c d = EE w c b a d := by unfold EE Pr; congr! 2; /-> x✝ : Config 2  ⊢ w ‖x✝ 0 - x✝ 1‖ * (a (x✝ 0) * b (x✝ 1) * (c (x✝ 0) * d (x✝ 1))) = w ‖x✝ 0 - x✝ 1‖ * (c (x✝ 0) * b (x✝ 1) * (a (x✝ 0) * d (x✝ 1))) -/ ring
section
variable {a b c d : Space → ℝ} {n : ℕ} {k e : ℕ → ℝ}
theorem EE_int (ha : Trial a) (hb : Trial b) (hc : Trial c) (hd : Trial d) : Integrable fun y : Config 2 => gs n k e ‖y 0 - y 1‖ * (Pr a b y * Pr c d y) := by
  have := rapid_Pr ha hb; have := rapid_Pr hc hd
  --> this✝ : Rapid (Pr a b);  this : Rapid (Pr c d)
  have : Slow fun y : Config 2 => gs n k e ‖y 0 - y 1‖ := slow_gs _ _ _ (by fun_prop)
  exact (((rapid_Pr ha hb).mul_slow (rapid_Pr hc hd).slow).slow_mul this).integrable
theorem EE_it (ha : Trial a) (hb : Trial b) (hc : Trial c) (hd : Trial d) : EE (gs n k e) a b c d = ∫ y, ∫ z, a y * c y * (b z * d z) * gs n k e ‖y - z‖ := by
  unfold EE Pr; rw [two_eq fun x y => gs n k e ‖x - y‖ * (a x * b y * (c x * d y)), integral_prod]
  --> ⊢ ∫ (x : Space) (y : Space), gs n k e ‖(x, y).1 - (x, y).2‖ * (a (x, y).1 * b (x, y).2 * (c (x, y).1 * d (x, y).2)) = …
  · congr! 4; /-> x✝¹ x✝ : Space  ⊢ gs n k e ‖(x✝¹, x✝).1 - (x✝¹, x✝).2‖ * (a (x✝¹, x✝).1 * b (x✝¹, x✝).2 * (c (x✝¹, x✝).1 * d (x✝¹, x✝).2)) = a x✝¹ * c x✝¹ * (b x✝ * d x✝) * gs n k e ‖x✝¹ - x✝‖ -/ ring
  --> ⊢ Integrable (fun p => gs n k e ‖p.1 - p.2‖ * (a p.1 * b p.2 * (c p.1 * d p.2))) (volume.prod volume)
  · rw [← (measurePreserving_finTwoArrow volume).integrable_comp_emb (MeasurableEquiv.measurableEmbedding _)]
    --> ⊢ Integrable (… ∘ ⇑MeasurableEquiv.finTwoArrow) (Measure.pi fun x => volume)
    exact EE_int ha hb hc hd
variable {m : ℕ} {x : ℕ → ℝ} {f : ℕ → Space → ℝ} (hf : ∀ i, Trial (f i)) (hb : Trial b) (hc : Trial c) (hd : Trial d)
include hf hb hc hd
theorem EE1 : EE (gs n k e) (fun y => ∑ i ∈ range m, x i * f i y) b c d = ∑ i ∈ range m, x i * EE (gs n k e) (f i) b c d := by
  simp only [EE, ← integral_const_mul]
  --> ⊢ ∫ (y : Config 2), gs n k e ‖y 0 - y 1‖ * (Pr … b y * Pr c d y) = ∑ i ∈ range m, ∫ (a : Config 2), x i * (gs n k e ‖a 0 - a 1‖ * (Pr (f i) b a * Pr c d a))
  rw [← integral_finsetSum _ fun i _ => (EE_int (hf i) hb hc hd).const_mul _]
  --> ⊢ … = ∫ (a : Config 2), ∑ i ∈ range m, …
  congr! 2; simp only [Pr, sum_mul, mul_sum]; sc; /-> x✝² : Config 2;  x✝ : x✝¹ ∈ range m  ⊢ gs n k e ‖x✝² 0 - x✝² 1‖ * (x x✝¹ * f x✝¹ (x✝² 0) * b (x✝² 1) * (c (x✝² 0) * d (x✝² 1))) = x x✝¹ * (gs n k e ‖x✝² 0 - x✝² 1‖ * (f x✝¹ (x✝² 0) * b (x✝² 1) * (c (x✝² 0) * d (x✝² 1)))) -/ ring
theorem EE2 : EE (gs n k e) b (fun y => ∑ i ∈ range m, x i * f i y) c d = ∑ i ∈ range m, x i * EE (gs n k e) b (f i) c d := by
  rw [EE_s, EE1 hf hb hd hc]; sc; /-> x✝ : x✝¹ ∈ range m  ⊢ x x✝¹ * EE (gs n k e) (f x✝¹) b d c = x x✝¹ * EE (gs n k e) b (f x✝¹) c d -/ rw [EE_s]
theorem EE3 : EE (gs n k e) b c (fun y => ∑ i ∈ range m, x i * f i y) d = ∑ i ∈ range m, x i * EE (gs n k e) b c (f i) d := by
  rw [EE_c, EE1 hf hc hb hd]; sc; /-> x✝ : x✝¹ ∈ range m  ⊢ x x✝¹ * EE (gs n k e) (f x✝¹) c b d = x x✝¹ * EE (gs n k e) b c (f x✝¹) d -/ rw [EE_c]
theorem EE4 : EE (gs n k e) b c d (fun y => ∑ i ∈ range m, x i * f i y) = ∑ i ∈ range m, x i * EE (gs n k e) b c d (f i) := by
  rw [EE_s, EE3 hf hc hb hd]; sc; /-> x✝ : x✝¹ ∈ range m  ⊢ x x✝¹ * EE (gs n k e) c b (f x✝¹) d = x x✝¹ * EE (gs n k e) b c d (f x✝¹) -/ rw [EE_s]
end
theorem EE_pr (f i j k l) : EE (fam f) (p0 i) (p0 k) (p0 j) (p0 l) = ∑ m ∈ range (GsN f), GsC f m * ∏ a ∈ range 3, e1 (i a) (j a) (k a) (l a) |GsB f m| := by
  have T (i) : Trial (p0 i) := trial_pr _ _
  trans ∑ m ∈ range (GsN f), GsC f m * EE (gs 1 1 fun _ => GsB f m) (p0 i) (p0 k) (p0 j) (p0 l)
  --> ⊢ … = ∑ m ∈ range (GsN f), GsC f m * EE (gs 1 1 fun x => GsB f m) (p0 i) (p0 k) (p0 j) (p0 l)
  · simp only [EE, ← integral_const_mul]
    --> ⊢ ∫ (y : Config 2), fam f ‖y 0 - y 1‖ * (Pr (p0 i) (p0 k) y * Pr (p0 j) (p0 l) y) = ∑ m ∈ range (GsN f), ∫ (a : Config 2), GsC f m * (gs 1 1 (fun x => GsB f m) ‖a 0 - a 1‖ * (Pr (p0 i) (p0 k) a * Pr (p0 j) (p0 l) a))
    rw [← integral_finsetSum _ fun _ _ => (EE_int (T _) (T _) (T _) (T _)).const_mul _]
    --> ⊢ … = ∫ (a : Config 2), ∑ i_1 ∈ range (GsN f), GsC f i_1 * (gs 1 1 (fun x => GsB f i_1) ‖a 0 - a 1‖ * …)
    simp [fam, gs, sum_mul, mul_assoc]
  --> ⊢ ∑ m ∈ range (GsN f), GsC f m * EE (gs 1 1 fun x => GsB f m) (p0 i) (p0 k) (p0 j) (p0 l) = …
  sc; congr 1; rw [EE_it (T _) (T _) (T _) (T _), prod_range]
  --> x✝ : x✝¹ ∈ range (GsN f)
  --> ⊢ ∫ (y : Space) (z : Space), p0 i y * p0 j y * (p0 k z * p0 l z) * gs 1 1 (fun x => GsB f x✝¹) ‖y - z‖ = ∏ i_1, e1 (i ↑i_1) (j ↑i_1) (k ↑i_1) (l ↑i_1) |GsB f x✝¹|
  simp only [e1]; rw [← HermiteGaussian.integral_prod_coord]; congr! 2
  --> x✝¹ : x✝² ∈ range (GsN f);  x✝ : Space
  --> ⊢ ∫ (z : Space), p0 i x✝ * p0 j x✝ * (p0 k z * p0 l z) * gs 1 1 (fun x => GsB f x✝²) ‖x✝ - z‖ = ∏ k_1, ∫ (y : ℝ), u1 (i ↑k_1) 0 (x✝.ofLp k_1) * u1 (j ↑k_1) 0 (x✝.ofLp k_1) * (u1 (k ↑k_1) 0 y * u1 (l ↑k_1) 0 y) * rexp (-|GsB f x✝²| * (x✝.ofLp k_1 - y) ^ 2)
  rw [← HermiteGaussian.integral_prod_coord]; congr! 2
  --> x✝² : x✝³ ∈ range (GsN f)
  --> ⊢ p0 i x✝¹ * p0 j x✝¹ * (p0 k x✝ * p0 l x✝) * gs 1 1 (fun x => GsB f x✝³) ‖x✝¹ - x✝‖ = ∏ k_1, u1 (i ↑k_1) 0 (x✝¹.ofLp k_1) * u1 (j ↑k_1) 0 (x✝¹.ofLp k_1) * (u1 (k ↑k_1) 0 (x✝.ofLp k_1) * u1 (l ↑k_1) 0 (x✝.ofLp k_1)) * rexp (-|GsB f x✝³| * (x✝¹.ofLp k_1 - x✝.ofLp k_1) ^ 2)
  simp only [gs, sum_range_one, HermiteGaussian.exp_norm_sq, p0, pr, prod_mul_distrib]; /-> ⊢ ((∏ x, u1 (i ↑x) 0 (x✝¹.ofLp x)) * ∏ x, u1 (j ↑x) 0 (x✝¹.ofLp x)) * ((∏ x, u1 (k ↑x) 0 (x✝.ofLp x)) * ∏ x, u1 (l ↑x) 0 (x✝.ofLp x)) * (1 0 * ∏ x, rexp (-|GsB f x✝³| * (x✝¹ - x✝).ofLp x ^ 2)) = ((∏ x, u1 (i ↑x) 0 (x✝¹.ofLp x)) * ∏ x, u1 (j ↑x) 0 (x✝¹.ofLp x)) * ((∏ x, u1 (k ↑x) 0 (x✝.ofLp x)) * ∏ x, u1 (l ↑x) 0 (x✝.ofLp x)) * ∏ x, rexp (-|GsB f x✝³| * (x✝¹.ofLp x - x✝.ofLp x) ^ 2) -/ simp
theorem ExF_sym (f m) : Sym8 (ExF f · · · · m) := by
  have := e1_sym (abs_nonneg (GsB f m))
  --> this : Sym8 fun x1 x2 x3 x4 => e1 x1 x2 x3 x4 |GsB f m|
  simp only [ExF, Er1_eq _ _ _ _ (abs_nonneg _)]; split_ifs; /-> h✝ : m < GsN f  ⊢ Sym8 fun x1 x2 x3 x4 => e1 x1 x2 x3 x4 |GsB f m| -/ exacts [this, ⟨by simp, by simp⟩]
theorem ExL_eq (f i j k l m) : ExL f i j k l m = ExF f i j k l m := memo (hit8 (ExF · · · · · m) (ExF_sym f m))
theorem sum4c {s t u v : Finset ℕ} (F : ℕ → ℕ → ℕ → ℕ → ℝ) : ∑ a ∈ s, ∑ b ∈ t, ∑ c ∈ u, ∑ d ∈ v, F a b c d = ∑ c ∈ u, ∑ d ∈ v, ∑ a ∈ s, ∑ b ∈ t, F a b c d := by
  rw [sum_comm_cycle]; sc; rw [sum_comm_cycle]
theorem Exy_sym (f m) : Sym8 (ExyF f · · · · m) := by
  have S := ExF_sym f m
  --> S : Sym8 fun x1 x2 x3 x4 => ExF f x1 x2 x3 x4 m
  constructor <;> intro i j k l <;> simp only [ExyF, ExL_eq]
  --> i j k l : ℕ  ⊢ (long)
  · rw [sum_comm]; iterate 4 sc
    --> x✝⁶ : x✝⁷ ∈ range (XyN j);  x✝⁴ : x✝⁵ ∈ range (XyN i);  x✝² : x✝³ ∈ range (XyN k)
    --> x✝ : x✝¹ ∈ range (XyN l)
    --> ⊢ XyC i x✝⁵ * XyC j x✝⁷ * XyC k x✝³ * XyC l x✝¹ * (ExF f (XyI i x✝⁵ 0) (XyI j x✝⁷ 0) (XyI k x✝³ 0) (XyI l x✝¹ 0) m * ExF f (XyI i x✝⁵ 1) (XyI j x✝⁷ 1) (XyI k x✝³ 1) (XyI l x✝¹ 1) m) = XyC j x✝⁷ * XyC i x✝⁵ * XyC k x✝³ * XyC l x✝¹ * (ExF f (XyI j x✝⁷ 0) (XyI i x✝⁵ 0) (XyI k x✝³ 0) (XyI l x✝¹ 0) m * ExF f (XyI j x✝⁷ 1) (XyI i x✝⁵ 1) (XyI k x✝³ 1) (XyI l x✝¹ 1) m)
    rw [S.a (XyI _ _ 0), S.a (XyI _ _ 1)]; /-> ⊢ … * … = XyC j x✝⁷ * XyC i x✝⁵ * XyC k x✝³ * XyC l x✝¹ * (ExF f (XyI j x✝⁷ 0) (XyI i x✝⁵ 0) (XyI k x✝³ 0) (XyI l x✝¹ 0) m * ExF f (XyI j x✝⁷ 1) (XyI i x✝⁵ 1) (XyI k x✝³ 1) (XyI l x✝¹ 1) m) -/ ring
  --> i j k l : ℕ  ⊢ (long)
  · rw [sum4c]; iterate 4 sc
    --> x✝⁶ : x✝⁷ ∈ range (XyN k);  x✝⁴ : x✝⁵ ∈ range (XyN l);  x✝² : x✝³ ∈ range (XyN i)
    --> x✝ : x✝¹ ∈ range (XyN j)
    --> ⊢ XyC i x✝³ * XyC j x✝¹ * XyC k x✝⁷ * XyC l x✝⁵ * (ExF f (XyI i x✝³ 0) (XyI j x✝¹ 0) (XyI k x✝⁷ 0) (XyI l x✝⁵ 0) m * ExF f (XyI i x✝³ 1) (XyI j x✝¹ 1) (XyI k x✝⁷ 1) (XyI l x✝⁵ 1) m) = XyC k x✝⁷ * XyC l x✝⁵ * XyC i x✝³ * XyC j x✝¹ * (ExF f (XyI k x✝⁷ 0) (XyI l x✝⁵ 0) (XyI i x✝³ 0) (XyI j x✝¹ 0) m * ExF f (XyI k x✝⁷ 1) (XyI l x✝⁵ 1) (XyI i x✝³ 1) (XyI j x✝¹ 1) m)
    rw [S.b (XyI _ _ 0), S.b (XyI _ _ 1)]; /-> ⊢ … * … = XyC k x✝⁷ * XyC l x✝⁵ * XyC i x✝³ * XyC j x✝¹ * (ExF f (XyI k x✝⁷ 0) (XyI l x✝⁵ 0) (XyI i x✝³ 0) (XyI j x✝¹ 0) m * ExF f (XyI k x✝⁷ 1) (XyI l x✝⁵ 1) (XyI i x✝³ 1) (XyI j x✝¹ 1) m) -/ ring
theorem Ez_sym (f m) : Sym8 (EzF f · · · · m) := ⟨fun _ _ _ _ => congrArg (GsC f m * ·) ((ExF_sym f m).a _ _ _ _), fun _ _ _ _ => congrArg (GsC f m * ·) ((ExF_sym f m).b _ _ _ _)⟩
theorem EpF_eq (f i j k l) : EpF f i j k l = EE (fam f) (prim i) (prim k) (prim j) (prim l) := by
  refine (memo fun h => sum_congr rfl fun m _ => congrArg₂ (· * ·) (hit8 (ExyF · · · · · m) (Exy_sym f m) h.1) (hit8 (EzF · · · · · m) (Ez_sym f m) h.2)).trans ?_
  --> ⊢ ∑ m ∈ range (GsN f), ExyF f (PrF i) (PrF j) (PrF k) (PrF l) m * EzF f (PrZ i) (PrZ j) (PrZ k) (PrZ l) m = …
  have T (i) : Trial (p0 i) := trial_pr _ _
  have P := trial_prim
  --> P : ∀ (m : ℕ), Trial (prim m)
  simp only [ExyF, sum_mul]
  --> ⊢ ∑ m ∈ range (GsN f), ∑ x ∈ range (XyN (PrF i)), ∑ x_1 ∈ range (XyN (PrF j)), ∑ x_2 ∈ range (XyN (PrF k)), ∑ i_1 ∈ range (XyN (PrF l)), XyC (PrF i) x * XyC (PrF j) x_1 * XyC (PrF k) x_2 * XyC (PrF l) i_1 * (ExL f (XyI (PrF i) x 0) (XyI (PrF j) x_1 0) (XyI (PrF k) x_2 0) (XyI (PrF l) i_1 0) m * ExL f (XyI (PrF i) x 1) (XyI (PrF j) x_1 1) (XyI (PrF k) x_2 1) (XyI (PrF l) i_1 1) m) * … = …
  refine .trans ?_ (EE1 (fun _ => T _) (P _) (P _) (P _)).symm; rw [sum_comm]; sc
  --> x✝ : x✝¹ ∈ range (XyN (PrF i))  ⊢ (long)
  erw [EE3 (fun _ => T _) (T _) (P _) (P _), mul_sum, sum_comm]; sc
  --> x✝² : x✝³ ∈ range (XyN (PrF i));  x✝ : x✝¹ ∈ range (XyN (PrF j))  ⊢ (long)
  erw [EE2 (fun _ => T _) (T _) (T _) (P _), mul_sum, mul_sum, sum_comm]; sc
  --> x✝⁴ : x✝⁵ ∈ range (XyN (PrF i));  x✝² : x✝³ ∈ range (XyN (PrF j));  x✝ : x✝¹ ∈ range (XyN (PrF k))
  --> ⊢ (long)
  erw [EE4 (fun _ => T _) (T _) (T _) (T _), mul_sum, mul_sum, mul_sum, sum_comm]; sc
  --> x✝⁶ : x✝⁷ ∈ range (XyN (PrF i));  x✝⁴ : x✝⁵ ∈ range (XyN (PrF j));  x✝² : x✝³ ∈ range (XyN (PrF k))
  --> x✝ : x✝¹ ∈ range (XyN (PrF l))  ⊢ (long)
  simp only [EE_pr, mul_sum]; refine sum_congr rfl fun m hm => ?_
  --> m : ℕ;  hm : m ∈ range (GsN f)  ⊢ (long)
  simp [ExL_eq, EzF, ExF, mem_range.1 hm, Er1_eq _ _ _ _ (abs_nonneg _), prod_range_succ, PrId, Pick]; ring
theorem EpL_eq (f i j k l) : EpL f i j k l = EE (fam f) (prim i) (prim k) (prim j) (prim l) :=
  (memo (hit8 EpF ⟨by intros; simp only [EpF_eq]; apply EE_c, by intros; simp only [EpF_eq]; apply EE_s⟩)).trans (EpF_eq ..)
theorem EaL_eq (f i j k l) : EaL f i j k l = EE (fam f) (orb i) (prim j) (prim k) (prim l) := (memo (hit EaF)).trans <| by
  --> ⊢ EaF f i j k l = EE (fam f) (orb i) (prim j) (prim k) (prim l)
  simp only [EaF, EpL_eq]; /-> ⊢ ∑ x ∈ range (Olen i), Oco i x * EE (fam f) (prim (Ost i + x)) (prim j) (prim k) (prim l) = … -/ exact (EE1 (fun _ => trial_prim _) (trial_prim _) (trial_prim _) (trial_prim _)).symm
theorem EbL_eq (f i j k l) : EbL f i j k l = EE (fam f) (orb i) (orb j) (prim k) (prim l) := (memo (hit EbF)).trans <| by
  --> ⊢ EbF f i j k l = EE (fam f) (orb i) (orb j) (prim k) (prim l)
  simp only [EbF, EaL_eq]; /-> ⊢ ∑ x ∈ range (Olen j), Oco j x * EE (fam f) (orb i) (prim (Ost j + x)) (prim k) (prim l) = … -/ exact (EE2 (fun _ => trial_prim _) (trial_orb _) (trial_prim _) (trial_prim _)).symm
theorem EcL_eq (f i j k l) : EcL f i j k l = EE (fam f) (orb i) (orb j) (orb k) (prim l) := (memo (hit EcF)).trans <| by
  --> ⊢ EcF f i j k l = EE (fam f) (orb i) (orb j) (orb k) (prim l)
  simp only [EcF, EbL_eq]; /-> ⊢ ∑ x ∈ range (Olen k), Oco k x * EE (fam f) (orb i) (orb j) (prim (Ost k + x)) (prim l) = … -/ exact (EE3 (fun _ => trial_prim _) (trial_orb _) (trial_orb _) (trial_prim _)).symm
theorem Eri_eq (f i j k l) : Eri f i j k l = EE (fam f) (orb i) (orb j) (orb k) (orb l) := by
  have A (i j k l) : EeL f i j k l = EE (fam f) (orb i) (orb j) (orb k) (orb l) := (memo (hit EeF)).trans <| by
    --> ⊢ EeF f i j k l = EE (fam f) (orb i) (orb j) (orb k) (orb l)
    simp only [EeF, Ed, EcL_eq]; /-> ⊢ ∑ x ∈ range (Olen l), Oco l x * EE (fam f) (orb i) (orb j) (orb k) (prim (Ost l + x)) = … -/ exact (EE4 (fun _ => trial_prim _) (trial_orb _) (trial_orb _) (trial_orb _)).symm
  have B (i j k l) : Eri0 f i j k l = EE (fam f) (orb i) (orb j) (orb k) (orb l) := by unfold Eri0; split_ifs <;> rw [A]; /-> h✝ : ¬OrRank j ≤ OrRank i  ⊢ EE (fam f) (orb j) (orb i) (orb l) (orb k) = EE (fam f) (orb i) (orb j) (orb k) (orb l) -/ apply EE_s
  unfold Eri; split_ifs <;> rw [B]; /-> h✝ : ¬PairKey k l ≤ PairKey i j  ⊢ EE (fam f) (orb k) (orb l) (orb i) (orb j) = EE (fam f) (orb i) (orb j) (orb k) (orb l) -/ simp only [EE, mul_comm (Pr (orb k) _ _)]
end BH
end
end

-- Module Baz
def Baz.Facts : Prop :=
  (∀ «p» : ℕ, «p» < (Numerics.«MOrb») → (∀ «q» : ℕ, «q» < (Numerics.«MOrb») → (((Numerics.«BkPos» «p» «q») < (Numerics.«BkN» (Numerics.«Sig» «p» «q»))) ∧ (((Numerics.«BkPos» «p» «q») = (Numerics.«BkPos» «q» «p»)) ∧ (((Numerics.«BkP» (Numerics.«Sig» «p» «q») (Numerics.«BkPos» … (the rest restates the numerics in Lean)
section
set_option maxHeartbeats 200000
noncomputable section
namespace BH
open QM Finset Numerics
open Real hiding sqrt_le_sqrt
abbrev T4 := ℕ → ℕ → ℕ → ℕ → ℝ
def bk (T : T4) (b i j : ℕ) : ℝ := T (BkP (b%8) i) (BkQ (b%8) i) (BkP (b%8) j) (BkQ (b%8) j) + T (BkQ (b%8) i) (BkP (b%8) i) (BkQ (b%8) j) (BkP (b%8) j) +
  Sg b * (T (BkP (b%8) i) (BkQ (b%8) i) (BkQ (b%8) j) (BkP (b%8) j) + T (BkQ (b%8) i) (BkP (b%8) i) (BkP (b%8) j) (BkQ (b%8) j))
def Phi (T : T4) : ℝ := ∑ b ∈ range 16, ∑ i ∈ range (SelN b), ∑ j ∈ range (SelN b), Wb b (max i j) (min i j) * bk T b i j
def PP (p q : ℕ) := Pr (orb p) (orb q)
@[fun_prop] theorem rapid_PP (p q) : Rapid (PP p q) := rapid_Pr (trial_orb _) (trial_orb _)
def Pf (b i : ℕ) (y : Config 2) : ℝ := PP (BkP (b%8) i) (BkQ (b%8) i) y + Sg b * PP (BkQ (b%8) i) (BkP (b%8) i) y
@[fun_prop] theorem rapid_Pf (p q) : Rapid (Pf p q) := by unfold Pf; /-> ⊢ Rapid fun y => PP (BkP (p % 8) q) (BkQ (p % 8) q) y + Sg p * PP (BkQ (p % 8) q) (BkP (p % 8) q) y -/ fun_prop
def Rk (y : Config 2) := fam 1 ‖y 0 - y 1‖
@[fun_prop] theorem w_Rk : Weight Rk := w_gs _ _ _ (by fun_prop)
def RR (b i c j : ℕ) := ∫ y, Rk y * (Pf b i y * Pf c j y)
theorem Eri_s (f p q r s) : Eri f p q r s = Eri f q p s r := by simp only [Eri_eq]; /-> ⊢ EE (fam f) (orb p) (orb q) (orb r) (orb s) = EE (fam f) (orb q) (orb p) (orb s) (orb r) -/ apply EE_s
theorem RR_eq (b i c j) : RR b i c j = (1 + Sg b * Sg c) * Eri 1 (BkP (b%8) i) (BkQ (b%8) i) (BkP (c%8) j) (BkQ (c%8) j) + (Sg b + Sg c) * Eri 1 (BkP (b%8) i) (BkQ (b%8) i) (BkQ (c%8) j) (BkP (c%8) j) := by
  have A (p q r s) : ∫ y, Rk y * (PP p q y * PP r s y) = Eri 1 p q r s := (Eri_eq ..).symm
  have B (r a b c d s t : ℝ) : r * ((a + s*b) * (c + t*d)) = r*(a*c) + t*(r*(a*d)) + s*(r*(b*c)) + s*t*(r*(b*d)) := by ring
  simp only [RR, Pf, B]; isplit; simp only [A]
  --> ⊢ … + Sg c * … + Sg b * Eri 1 (BkQ (b % 8) i) (BkP (b % 8) i) (BkP (c % 8) j) (BkQ (c % 8) j) + Sg b * Sg c * Eri 1 (BkQ (b % 8) i) (BkP (b % 8) i) (BkQ (c % 8) j) (BkP (c % 8) j) = (1 + Sg b * Sg c) * Eri 1 (BkP (b % 8) i) (BkQ (b % 8) i) (BkP (c % 8) j) (BkQ (c % 8) j) + (Sg b + Sg c) * Eri 1 (BkP (b % 8) i) (BkQ (b % 8) i) (BkQ (c % 8) j) (BkP (c % 8) j)
  rw [Eri_s 1 (BkQ _ i), Eri_s 1 (BkQ _ i)]; /-> ⊢ … + Sg b * … + Sg b * Sg c * Eri 1 (BkP (b % 8) i) (BkQ (b % 8) i) (BkP (c % 8) j) (BkQ (c % 8) j) = (1 + Sg b * Sg c) * Eri 1 (BkP (b % 8) i) (BkQ (b % 8) i) (BkP (c % 8) j) (BkQ (c % 8) j) + (Sg b + Sg c) * Eri 1 (BkP (b % 8) i) (BkQ (b % 8) i) (BkQ (c % 8) j) (BkP (c % 8) j) -/ ring
theorem Sg_sq (b) : Sg b = 1 ∨ Sg b = -1 := by unfold Sg; /-> ⊢ (if b < 8 then 1 else -1) = 1 ∨ (if b < 8 then 1 else -1) = -1 -/ grind
theorem Rb_eq (b i j) : Rb b i j = RR b i b j := by
  rw [RR_eq, Rb]; /-> ⊢ 2 * (Eri 1 (BkP (b % 8) i) (BkQ (b % 8) i) (BkP (b % 8) j) (BkQ (b % 8) j) + Sg b * Eri 1 (BkP (b % 8) i) (BkQ (b % 8) i) (BkQ (b % 8) j) (BkP (b % 8) j)) = (1 + Sg b * Sg b) * Eri 1 (BkP (b % 8) i) (BkQ (b % 8) i) (BkP (b % 8) j) (BkQ (b % 8) j) + (Sg b + Sg b) * Eri 1 (BkP (b % 8) i) (BkQ (b % 8) i) (BkQ (b % 8) j) (BkP (b % 8) j) -/ rcases Sg_sq b with h | h <;> rw [h] <;> ring
theorem ndot (n B : ℕ) (x y : ℕ → ℕ) (c d : ℝ) : ((∑ k ∈ range n, x k * (y k / B) : ℕ) : ℝ) * B + (∑ k ∈ range n, x k * (y k % B) : ℕ) - c * ∑ k ∈ range n, (y k : ℝ) - d * ∑ k ∈ range n, (x k : ℝ) + n * c * d = ∑ k ∈ range n, (x k - c) * (y k - d) := by
  induction n with
  --> ⊢ ↑(∑ k ∈ range 0, x k * (y k / B)) * ↑B + ↑(∑ k ∈ range 0, x k * (y k % B)) - c * ∑ k ∈ range 0, ↑(y k) - d * ∑ k ∈ range 0, ↑(x k) + ↑0 * c * d = ∑ k ∈ range 0, (↑(x k) - c) * (↑(y k) - d)
  | zero => simp
  | succ n ih =>
    --> ih : ↑(∑ k ∈ range n, x k * (y k / B)) * ↑B + ↑(∑ k ∈ range n, x k * (y k % B)) - c * ∑ k ∈ range n, ↑(y k) - d * ∑ k ∈ range n, ↑(x k) + ↑n * c * d = ∑ k ∈ range n, (↑(x k) - c) * (↑(y k) - d)
    --> ⊢ ↑(∑ k ∈ range (n + 1), x k * (y k / B)) * ↑B + ↑(∑ k ∈ range (n + 1), x k * (y k % B)) - c * ∑ k ∈ range (n + 1), ↑(y k) - d * ∑ k ∈ range (n + 1), ↑(x k) + ↑(n + 1) * c * d = ∑ k ∈ range (n + 1), (↑(x k) - c) * (↑(y k) - d)
    have : (B:ℝ) * (y n / B : ℕ) + (y n % B : ℕ) = y n := by exact_mod_cast Nat.div_add_mod _ _
    simp only [sum_range_succ, Nat.cast_add, Nat.cast_mul, Nat.cast_one]; /-> ⊢ (↑(∑ k ∈ range n, x k * (y k / B)) + ↑(x n) * ↑(y n / B)) * ↑B + (↑(∑ k ∈ range n, x k * (y k % B)) + ↑(x n) * ↑(y n % B)) - c * (∑ k ∈ range n, ↑(y k) + ↑(y n)) - d * (∑ k ∈ range n, ↑(x k) + ↑(x n)) + (↑n + 1) * c * d = ∑ k ∈ range n, (↑(x k) - c) * (↑(y k) - d) + (↑(x n) - c) * (↑(y n) - d) -/ linear_combination ih + x n * this
theorem Wb_eq (h : Baz.Facts) {b i j} (hb : b < 16) (hi : i < SelN b) (hj : j < SelN b) : Wb b (max i j) (min i j) = 2 * Xw b i j - ∑ k ∈ range (SelN b), ∑ l ∈ range (SelN b), Xw b i k * Rt b k l * Xw b j l := by
  have F := (h.2.2.2.1 b hb).1
  --> F : ∀ i < SelN b, WB (WOff b + i) = b ∧ ∀ j < SelN b, Xw b i j = Xw b j i ∧ Rt b i j = Rt b j i ∧ ↑(Yn (WOff b + i) j) - 576460752303423488 = Dot1 b i j
  have N (x y c d) := ndot (SelN b) 1073741824 x y c d
  --> N : ∀ (x y : ℕ → ℕ) (c d : ℝ), ↑(∑ k ∈ range (SelN b), x k * (y k / 1073741824)) * ↑1073741824 + ↑(∑ k ∈ range (SelN b), x k * (y k % 1073741824)) - c * ∑ k ∈ range (SelN b), ↑(y k) - d * ∑ k ∈ range (SelN b), ↑(x k) + ↑(SelN b) * c * d = ∑ k ∈ range (SelN b), (↑(x k) - c) * (↑(y k) - d)
  simp only [Nat.cast_ofNat] at N
  --> N : ∀ (x y : ℕ → ℕ) (c d : ℝ), … * 1073741824 + … - c * ∑ k ∈ range (SelN b), ↑(y k) - d * ∑ k ∈ range (SelN b), ↑(x k) + ↑(SelN b) * c * d = …
  have W (i j) (hi : i < SelN b) (hj : j < SelN b) : Wb b i j = 2 * Xw b i j - ∑ k ∈ range (SelN b), ∑ l ∈ range (SelN b), Xw b i k * Rt b k l * Xw b j l := by
    refine (memo fun h => by simp only [WbT, h, if_true]).trans ?_
    --> ⊢ WbF b i j = 2 * Xw b i j - ∑ k ∈ range (SelN b), ∑ l ∈ range (SelN b), Xw b i k * Rt b k l * Xw b j l
    simp only [WbF, Dot2, YnS, XnS]; rw [(F i hi).1, (F j hj).1, N, sub_right_inj, sum_div]
    --> ⊢ ∑ i_1 ∈ range (SelN b), (↑(Xn (WOff b + i) i_1) - 1048576) * (↑(Yn (WOff b + j) i_1) - 576460752303423488) / 73786976294838206464 = …
    refine sum_congr rfl fun k hk => ?_
    --> k : ℕ;  hk : k ∈ range (SelN b)
    --> ⊢ (↑(Xn (WOff b + i) k) - 1048576) * (↑(Yn (WOff b + j) k) - 576460752303423488) / 73786976294838206464 = …
    rw [mem_range] at hk; rw [((F j hj).2 k hk).2.2]
    --> hk : k < SelN b  ⊢ (↑(Xn (WOff b + i) k) - 1048576) * Dot1 b j k / 73786976294838206464 = …
    simp only [Dot1, RnS, XnS]; rw [(F k hk).1, (F j hj).1, N, mul_sum, sum_div]; sc; unfold Xw Rt; /-> x✝ : x✝¹ ∈ range (SelN b)  ⊢ (↑(Xn (WOff b + i) k) - 1048576) * ((↑(Xn (WOff b + j) x✝¹) - 1048576) * (↑(Rn (WOff b + k) x✝¹) - 140737488355328)) / 73786976294838206464 = (↑(Xn (WOff b + i) k) - 1048576) / 131072 * ((↑(Rn (WOff b + k) x✝¹) - 140737488355328) / 4294967296) * ((↑(Xn (WOff b + j) x✝¹) - 1048576) / 131072) -/ ring
  rcases le_total i j with e | e
  --> e : i ≤ j
  · rw [max_eq_right e, min_eq_left e, W _ _ hj hi, sum_comm, ((F i hi).2 j hj).1, sub_right_inj]
    --> ⊢ ∑ y ∈ range (SelN b), ∑ x ∈ range (SelN b), Xw b j x * Rt b x y * Xw b i y = …
    refine sum_congr rfl fun k hk => sum_congr rfl fun l hl => ?_
    --> k : ℕ;  hk : k ∈ range (SelN b);  l : ℕ;  hl : l ∈ range (SelN b)
    --> ⊢ Xw b j l * Rt b l k * Xw b i k = Xw b i k * Rt b k l * Xw b j l
    rw [((F k (mem_range.1 hk)).2 l (mem_range.1 hl)).2.1]; /-> ⊢ Xw b j l * Rt b l k * Xw b i k = Xw b i k * Rt b l k * Xw b j l -/ ring
  --> e : j ≤ i
  · rw [max_eq_left e, min_eq_right e, W _ _ hi hj]
theorem xor_lt (a b) : Numerics.Xor a b < 8 := by unfold Numerics.Xor; omega
theorem Sig_lt (a b) : Sig a b < 8 := xor_lt _ _
theorem Sig_c (a b) : Sig a b = Sig b a := by simp only [Sig, Numerics.Xor, add_comm]
theorem Eri_zero (ho : Orb.Facts) {p q r s} (hp : p < MOrb) (hq : q < MOrb) (hr : r < MOrb) (hs : s < MOrb) (n : Sig p q ≠ Sig r s) : Eri 1 p q r s = 0 := by
  obtain ⟨k, hk⟩ : ∃ k : Fin 3, Odd (OrIr p / 2^k.1 + OrIr q / 2^k.1 + OrIr r / 2^k.1 + OrIr s / 2^k.1) := by
    by_contra! H; simp only [Nat.not_odd_iff] at H
    --> H : ∀ (k : Fin 3), (OrIr p / 2 ^ ↑k + OrIr q / 2 ^ ↑k + OrIr r / 2 ^ ↑k + OrIr s / 2 ^ ↑k) % 2 = 0
    --> ⊢ False
    have A {a b c d : ℕ} (h : (a+b+c+d)%2 = 0) : (a+b)%2 = (c+d)%2 := by omega
    have a := A (H 0); have b := A (H 1); have c := A (H 2)
    --> a : (OrIr p / 2 ^ ↑0 + OrIr q / 2 ^ ↑0) % 2 = (OrIr r / 2 ^ ↑0 + OrIr s / 2 ^ ↑0) % 2
    --> b : (OrIr p / 2 ^ ↑1 + OrIr q / 2 ^ ↑1) % 2 = (OrIr r / 2 ^ ↑1 + OrIr s / 2 ^ ↑1) % 2
    --> c : (OrIr p / 2 ^ ↑2 + OrIr q / 2 ^ ↑2) % 2 = (OrIr r / 2 ^ ↑2 + OrIr s / 2 ^ ↑2) % 2
    simp only [Fin.val_zero, Fin.val_one, Fin.val_two, Nat.reducePow, Nat.div_one] at a b c
    --> b : (OrIr p / 2 + OrIr q / 2) % 2 = (OrIr r / 2 + OrIr s / 2) % 2
    --> c : (OrIr p / 4 + OrIr q / 4) % 2 = (OrIr r / 4 + OrIr s / 4) % 2
    --> a : (OrIr p + OrIr q) % 2 = (OrIr r + OrIr s) % 2
    exact n (by rw [Sig, Sig, Numerics.Xor, Numerics.Xor, a, b, c])
  have P {p} (h : p < MOrb) := par_orb ho (h.trans_le ho.2.1.1) k
  --> P : ∀ {p : ℕ}, p < MOrb → Par k (OrIr p / 2 ^ ↑k) (orb p)
  rw [Eri_eq, EE_it (trial_orb _) (trial_orb _) (trial_orb _) (trial_orb _), ← CharZero.eq_neg_self_iff]
  --> ⊢ ∫ (y : Space) (z : Space), orb p y * orb r y * (orb q z * orb s z) * gs (GsN 1) (GsC 1) (GsB 1) ‖y - z‖ = -∫ (y : Space) (z : Space), orb p y * orb r y * (orb q z * orb s z) * gs (GsN 1) (GsC 1) (GsB 1) ‖y - z‖
  rw [← integral_neg]; refine (int_rf k _).symm.trans (congrArg _ (funext fun _ => ?_)); beta_reduce
  --> x✝ : Space
  --> ⊢ ∫ (z : Space), orb p ((rf k) x✝) * orb r ((rf k) x✝) * (orb q z * orb s z) * gs (GsN 1) (GsC 1) (GsB 1) ‖(rf k) x✝ - z‖ = -∫ (z : Space), orb p x✝ * orb r x✝ * (orb q z * orb s z) * gs (GsN 1) (GsC 1) (GsB 1) ‖x✝ - z‖
  rw [← integral_neg]; refine (int_rf k _).symm.trans (congrArg _ (funext fun _ => ?_)); beta_reduce
  --> ⊢ orb p ((rf k) x✝¹) * orb r ((rf k) x✝¹) * (orb q ((rf k) x✝) * orb s ((rf k) x✝)) * gs (GsN 1) (GsC 1) (GsB 1) ‖(rf k) x✝¹ - (rf k) x✝‖ = -(orb p x✝¹ * orb r x✝¹ * (orb q x✝ * orb s x✝) * gs (GsN 1) (GsC 1) (GsB 1) ‖x✝¹ - x✝‖)
  rw [← (rf k).map_sub, (rf k).norm_map, P hp, P hq, P hr, P hs, neg_eq_neg_one_mul (_ * _)]
  --> ⊢ (-1) ^ (OrIr p / 2 ^ ↑k) * orb p x✝¹ * ((-1) ^ (OrIr r / 2 ^ ↑k) * orb r x✝¹) * ((-1) ^ (OrIr q / 2 ^ ↑k) * orb q x✝ * ((-1) ^ (OrIr s / 2 ^ ↑k) * orb s x✝)) * … = -1 * (orb p x✝¹ * orb r x✝¹ * (orb q x✝ * orb s x✝) * gs (GsN 1) (GsC 1) (GsB 1) ‖x✝¹ - x✝‖)
  conv_rhs => rw [← hk.neg_one_pow]
  --> ⊢ … = (-1) ^ (OrIr p / 2 ^ ↑k + OrIr q / 2 ^ ↑k + OrIr r / 2 ^ ↑k + OrIr s / 2 ^ ↑k) * …
  ring
theorem blk (h : Baz.Facts) {b i} (hi : i < BkN (b%8)) : BkP (b%8) i < MOrb ∧ BkQ (b%8) i < MOrb ∧ Sig (BkP (b%8) i) (BkQ (b%8) i) = b%8 := by
  have := h.2.1 (b%8) (by omega) i hi; /-> this : BkP (b % 8) i < MOrb ∧ BkQ (b % 8) i ≤ BkP (b % 8) i ∧ Sig (BkP (b % 8) i) (BkQ (b % 8) i) = b % 8 ∧ BkPos (BkP (b % 8) i) (BkQ (b % 8) i) = i -/ omega
theorem sels (h : Baz.Facts) {b i} (hb : b ∈ range 16) (hi : i ∈ range (SelN b)) : i < BkN (b%8) := (mem_range.1 hi).trans_le (h.2.2.1 b (mem_range.1 hb))
@[fun_prop] theorem w_Wp : Weight fun y : Config 2 => Wp ‖y 0 - y 1‖ := by unfold Wp fam; /-> ⊢ Weight fun y => gs (GsN 0) (GsC 0) (GsB 0) ‖y 0 - y 1‖ - gs (GsN 3) (GsC 3) (GsB 3) ‖y 0 - y 1‖ + Wc0 -/ fun_prop
theorem baz (ho : Orb.Facts) (h : Baz.Facts) (hr : Rad.Facts) {u : Config 2 → ℝ} (hu : Test u) :
    Phi (fun p q r s => (∫ y, PP p q y * u y) * ∫ y, PP r s y * u y) ≤ ∫ y, Wp ‖y 0 - y 1‖ * u y^2 := by
  let c (b i) := ∫ y, Pf b i y * u y
  obtain ⟨x, hx⟩ : ∃ x : ℕ → ℕ → ℝ, ∀ b k, x b k = ∑ i ∈ range (SelN b), c b i * Xw b i k := ⟨_, fun _ _ => rfl⟩
  let B (y) := ∑ b ∈ range 16, ∑ k ∈ range (SelN b), x b k * Pf b k y
  have hB : Rapid B := by fun_prop
  have A : ∫ y, 2 * (B y * u y) - Rk y * (B y * B y) ≤ ∫ y, Wp ‖y 0 - y 1‖ * u y^2 := by
    clear_value B
    refine integral_mono_ae (by fun_prop) (by have := w_Wp; generalize hh : (fun y : Config 2 => Wp ‖y 0 - y 1‖) = W at this; simp only [funext_iff] at hh; simp only [hh]; fun_prop) ?_
    --> ⊢ (fun y => 2 * (B y * u y) - Rk y * (B y * B y)) ≤ᵐ[volume] fun y => Wp ‖y 0 - y 1‖ * u y ^ 2
    filter_upwards [ae_distinct] with y hy
    --> y : Config 2;  hy : ∀ (i j : Fin 2), i ≠ j → y i ≠ y j
    --> ⊢ 2 * (B y * u y) - Rk y * (B y * B y) ≤ Wp ‖y 0 - y 1‖ * u y ^ 2
    have p := norm_sub_pos_iff.2 (hy 0 1 (by decide))
    --> p : 0 < ‖y 0 - y 1‖
    have a : 0 ≤ Rk y := rad1 hr p
    have b : 1 ≤ _ * Rk y := rad2 hr p
    --> b : 1 ≤ Wp ‖y 0 - y 1‖ * Rk y
    have : 0 < Rk y := a.lt_of_ne (by intro e; rw [← e] at b; /-> b : 1 ≤ Wp ‖y 0 - y 1‖ * 0;  e : 0 = Rk y  ⊢ False -/ linarith)
    apply le_of_mul_le_mul_left _ this
    --> ⊢ Rk y * (2 * (B y * u y) - Rk y * (B y * B y)) ≤ Rk y * (Wp ‖y 0 - y 1‖ * u y ^ 2)
    nlinarith [sq_nonneg (Rk y * B y - u y), mul_le_mul_of_nonneg_right b (sq_nonneg (u y))]
  refine le_trans ?_ A
  --> ⊢ … ≤ ∫ (y : Config 2), 2 * (B y * u y) - Rk y * (B y * B y)
  have E (y) : 2 * (B y * u y) - Rk y * (B y * B y) = ∑ b ∈ range 16, (2 * ∑ k ∈ range (SelN b), x b k * (Pf b k y * u y) - ∑ d ∈ range 16, ∑ k ∈ range (SelN b), ∑ l ∈ range (SelN d), x b k * x d l * (Rk y * (Pf b k y * Pf d l y))) := by
    simp only [B, sum_mul_sum, sum_sub_distrib]; simp only [sum_mul, mul_sum, mul_assoc]; congr 1; sc; sc; sc; sc; /-> x✝⁷ : ℕ;  x✝⁶ : x✝⁷ ∈ range 16;  x✝⁵ : ℕ;  x✝⁴ : x✝⁵ ∈ range 16;  x✝³ : ℕ;  x✝² : x✝³ ∈ range (SelN x✝⁷);  x✝¹ : ℕ;  x✝ : x✝¹ ∈ range (SelN x✝⁵)  ⊢ Rk y * (x x✝⁷ x✝³ * (Pf x✝⁷ x✝³ y * (x x✝⁵ x✝¹ * Pf x✝⁵ x✝¹ y))) = x x✝⁷ x✝³ * (x x✝⁵ x✝¹ * (Rk y * (Pf x✝⁷ x✝³ y * Pf x✝⁵ x✝¹ y))) -/ ring
  simp only [E]; isplit
  --> ⊢ … ≤ ∑ x_1 ∈ range 16, ((2 * ∑ x_2 ∈ range (SelN x_1), x x_1 x_2 * ∫ (a : Config 2), Pf x_1 x_2 a * u a) - ∑ x_2 ∈ range 16, ∑ x_3 ∈ range (SelN x_1), ∑ x_4 ∈ range (SelN x_2), x x_1 x_3 * x x_2 x_4 * ∫ (a : Config 2), Rk a * (Pf x_1 x_3 a * Pf x_2 x_4 a))
  refine sum_le_sum fun b hb => ?_
  --> b : ℕ;  hb : b ∈ range 16
  --> ⊢ ∑ i ∈ range (SelN b), ∑ j ∈ range (SelN b), Wb b (max i j) (min i j) * bk (fun p q r s => …) b i j ≤ (2 * ∑ x_1 ∈ range (SelN b), x b x_1 * ∫ (a : Config 2), Pf b x_1 a * u a) - ∑ x_1 ∈ range 16, ∑ x_2 ∈ range (SelN b), ∑ x_3 ∈ range (SelN x_1), x b x_2 * x x_1 x_3 * ∫ (a : Config 2), Rk a * (Pf b x_2 a * Pf x_1 x_3 a)
  rw [sum_eq_single_of_mem b hb]
  --> ⊢ … ≤ … - ∑ x_1 ∈ range (SelN b), ∑ x_2 ∈ range (SelN b), x b x_1 * x b x_2 * ∫ (a : Config 2), Rk a * (Pf b x_1 a * Pf b x_2 a)
  · have Q := quad_conj (n := SelN b) (A := Rt b) (range (SelN b)) (Xw b) (c b)
    --> Q : (quad (SelN b) (Rt b) fun i => ∑ a ∈ range (SelN b), c b a * Xw b a i) = ∑ a ∈ range (SelN b), ∑ b_1 ∈ range (SelN b), (c b a * ∑ i ∈ range (SelN b), ∑ j ∈ range (SelN b), Xw b a i * Rt b i j * Xw b b_1 j) * c b b_1
    have K (i j) : bk (fun p q r s => (∫ y, PP p q y * u y) * ∫ y, PP r s y * u y) b i j = c b i * c b j := by
      simp only [c, Pf, add_mul, mul_assoc, bk]; isplit; rcases Sg_sq b with h | h <;> rw [h] <;> ring
    rw [sum_congr rfl fun i hi => sum_congr rfl fun j hj => by rw [Wb_eq h (mem_range.1 hb) (mem_range.1 hi) (mem_range.1 hj)]]
    --> ⊢ ∑ i ∈ range (SelN b), ∑ j ∈ range (SelN b), (2 * Xw b i j - ∑ k ∈ range (SelN b), ∑ l ∈ range (SelN b), Xw b i k * Rt b k l * Xw b j l) * … ≤ …
    simp only [K, sub_mul, sum_sub_distrib]; refine sub_le_sub (le_of_eq ?_) ?_
    --> ⊢ ∑ x ∈ range (SelN b), ∑ x_1 ∈ range (SelN b), 2 * Xw b x x_1 * (c b x * c b x_1) = 2 * …
    · rw [sum_comm]; simp only [hx, sum_mul, mul_sum]; sc; sc; simp only [c]; /-> x✝² : x✝³ ∈ range (SelN b);  x✝ : x✝¹ ∈ range (SelN b)  ⊢ 2 * Xw b x✝¹ x✝³ * ((∫ (y : Config 2), Pf b x✝¹ y * u y) * ∫ (y : Config 2), Pf b x✝³ y * u y) = 2 * ((∫ (y : Config 2), Pf b x✝¹ y * u y) * Xw b x✝¹ x✝³ * ∫ (a : Config 2), Pf b x✝³ a * u a) -/ ring
    --> ⊢ … ≤ ∑ x ∈ range (SelN b), ∑ x_1 ∈ range (SelN b), (∑ k ∈ range (SelN b), ∑ l ∈ range (SelN b), Xw b x k * Rt b k l * Xw b x_1 l) * (c b x * c b x_1)
    · simp only [← hx, quad] at Q
      --> Q : ∑ x_1 ∈ range (SelN b), ∑ x_2 ∈ range (SelN b), x b x_1 * Rt b x_1 x_2 * x b x_2 = …
      refine le_of_eq_of_le ?_ ((quad_le (h.2.2.2.1 b (mem_range.1 hb)).2 (x b)).trans_eq (Q.trans ?_)) <;> sc <;> sc
      --> x✝² : x✝³ ∈ range (SelN b);  x✝ : x✝¹ ∈ range (SelN b)
      --> ⊢ x b x✝³ * x b x✝¹ * ∫ (a : Config 2), Rk a * (Pf b x✝³ a * Pf b x✝¹ a) = x b x✝³ * Rb b x✝³ x✝¹ * x b x✝¹
      · rw [Rb_eq, RR]; /-> ⊢ … = (x b x✝³ * ∫ (y : Config 2), Rk y * (Pf b x✝³ y * Pf b x✝¹ y)) * x b x✝¹ -/ ring
      --> x✝² : x✝³ ∈ range (SelN b);  x✝ : x✝¹ ∈ range (SelN b)
      --> ⊢ (c b x✝³ * ∑ i ∈ range (SelN b), ∑ j ∈ range (SelN b), Xw b x✝³ i * Rt b i j * Xw b x✝¹ j) * c b x✝¹ = (∑ k ∈ range (SelN b), ∑ l ∈ range (SelN b), Xw b x✝³ k * Rt b k l * Xw b x✝¹ l) * (c b x✝³ * c b x✝¹)
      · ring
  --> ⊢ ∀ b_1 ∈ range 16, b_1 ≠ b → ∑ x_1 ∈ range (SelN b), ∑ x_2 ∈ range (SelN b_1), x b x_1 * x b_1 x_2 * ∫ (a : Config 2), Rk a * (Pf b x_1 a * Pf b_1 x_2 a) = 0
  intro d hd n
  --> d : ℕ;  hd : d ∈ range 16;  n : d ≠ b
  --> ⊢ ∑ x_1 ∈ range (SelN b), ∑ x_2 ∈ range (SelN d), x b x_1 * x d x_2 * ∫ (a : Config 2), Rk a * (Pf b x_1 a * Pf d x_2 a) = 0
  refine sum_eq_zero fun k hk => sum_eq_zero fun l hl => mul_eq_zero_of_right _ ((RR_eq b k d l).trans ?_)
  --> k : ℕ;  hk : k ∈ range (SelN b);  l : ℕ;  hl : l ∈ range (SelN d)
  --> ⊢ (1 + Sg b * Sg d) * Eri 1 (BkP (b % 8) k) (BkQ (b % 8) k) (BkP (d % 8) l) (BkQ (d % 8) l) + (Sg b + Sg d) * Eri 1 (BkP (b % 8) k) (BkQ (b % 8) k) (BkQ (d % 8) l) (BkP (d % 8) l) = 0
  obtain ⟨a1, a2, a3⟩ := blk h (sels h hb hk); obtain ⟨b1, b2, b3⟩ := blk h (sels h hd hl)
  --> a1 : BkP (b % 8) k < MOrb;  a2 : BkQ (b % 8) k < MOrb
  --> a3 : Sig (BkP (b % 8) k) (BkQ (b % 8) k) = b % 8;  b1 : BkP (d % 8) l < MOrb
  --> b2 : BkQ (d % 8) l < MOrb;  b3 : Sig (BkP (d % 8) l) (BkQ (d % 8) l) = d % 8
  by_cases e : b%8 = d%8
  --> e : b % 8 = d % 8
  · rw [mem_range] at hb hd; unfold Sg; /-> hb : b < 16;  hd : d < 16  ⊢ (1 + (if b < 8 then 1 else -1) * if d < 8 then 1 else -1) * … + ((if b < 8 then 1 else -1) + if d < 8 then 1 else -1) * … = 0 -/ split_ifs <;> first | omega | ring
  --> e : ¬b % 8 = d % 8
  · rw [Eri_zero ho a1 a2 b1 b2 (by omega), Eri_zero ho a1 a2 b2 b1 (by rw [Sig_c (BkQ _ l)]; omega)]; /-> ⊢ (1 + Sg b * Sg d) * 0 + (Sg b + Sg d) * 0 = 0 -/ ring
def PhiH : T4 →+ ℝ := .mk' Phi fun a b => by simp only [Phi, bk, ← sum_add_distrib, Pi.add_apply]; sc; sc; sc; /-> x✝⁵ : ℕ;  x✝⁴ : x✝⁵ ∈ range 16;  x✝³ : ℕ;  x✝² : x✝³ ∈ range (SelN x✝⁵);  x✝¹ : ℕ;  x✝ : x✝¹ ∈ range (SelN x✝⁵)  ⊢ (long) -/ ring
theorem baz_lift (ho : Orb.Facts) (h : Baz.Facts) (hr : Rad.Facts) {ψ : Config 6 → ℝ} (hψ : Test ψ) {i j} (n : i ≠ j) :
    PhiH (fun p q r s => rdm₂ ψ i j (PP p q) (PP r s)) ≤ ∫ x, Wp ‖x i - x j‖ * ψ x^2 := by
  let S := Slice.several ![i,j] (Slice.injective_pair n)
  have L (p q r s) := S.lifts_overlaps hψ.rapid (rapid_PP p q).weight (rapid_PP r s).weight
  --> L : ∀ (p q r s : ℕ), S.Lifts ψ (fun u => (∫ (y : Config (Nat.succ 0).succ), PP p q y * u y) * ∫ (y : Config (Nat.succ 0).succ), PP r s y * u y) (S.rdm ψ (PP p q) (PP r s))
  have : S.Lifts ψ (fun u => Phi fun p q r s => (∫ y, PP p q y * u y) * ∫ y, PP r s y * u y) (Phi fun p q r s => S.rdm ψ (PP p q) (PP r s)) :=
    .sum _ fun b _ => .sum _ fun i _ => .sum _ fun j _ => (((L _ _ _ _).add (L _ _ _ _)).add (((L _ _ _ _).add (L _ _ _ _)).const_mul _)).const_mul _
  have := this.le (S.lifts_mean hψ.rapid w_Wp) fun x => baz ho h hr (S.test hψ x)
  --> this : (Phi fun p q r s => S.rdm ψ (PP p q) (PP r s)) ≤ ∫ (x : Config 6), Wp ‖S.get x 0 - S.get x 1‖ * ψ x ^ 2
  simp only [S, Slice.pair_rdm] at this; /-> this : (Phi fun p q r s => rdm₂ ψ i j (PP p q) (PP r s)) ≤ ∫ (x : Config 6), Wp ‖(Slice.several ![i, j] ⋯).get x 0 - (Slice.several ![i, j] ⋯).get x 1‖ * ψ x ^ 2 -/ exact this
end BH
end
end

-- Module Car
section
noncomputable section
namespace BH
open QM Finset Numerics QM.SpinOrbitals
def ns (u : Fock) : ℝ := inner ℝ u u
@[simp] theorem ns_neg (u) : ns (-u) = ns u := inner_neg_neg _ _
theorem ns_nn (u) : 0 ≤ ns u := real_inner_self_nonneg
structure CAR (ι : Type) [DecidableEq ι] where
  (a c : ι → Module.End ℝ Fock)
  adj p u w : inner ℝ (c p u) w = inner ℝ u (a p w)
  aa p q u : a p (a q u) = -a q (a p u)
  cc p q u : c p (c q u) = -c q (c p u)
  ac p q u : a p (c q u) = (if p = q then (1:ℝ) else 0) • u - c q (a p u)
def AL {ι} (a : ι → Module.End ℝ Fock) : List ι → Module.End ℝ Fock
  | [] => 1
  | i :: l => a i * AL a l
namespace CAR
variable {ι : Type} [DecidableEq ι] (m : CAR ι)
theorem split (p u) : ns u = ns (m.a p u) + ns (m.c p u) := by
  unfold ns; rw [m.adj, m.ac, inner_sub_right, real_inner_comm (m.c _ _), m.adj]; /-> ⊢ inner ℝ u u = inner ℝ ((m.a p) u) ((m.a p) u) + (inner ℝ u ((if p = p then 1 else 0) • u) - inner ℝ ((m.a p) u) ((m.a p) u)) -/ simp
theorem ac' {p q} (h : p ≠ q) (u) : m.a p (m.c q u) = -m.c q (m.a p u) := by simp [m.ac, h]
theorem a2 (p u) : m.a p (m.a p u) = 0 := by
  have := m.aa p p u
  --> this : (m.a p) ((m.a p) u) = -(m.a p) ((m.a p) u)
  linear_combination (norm := module) (1/2:ℝ) • this
theorem integ (I : Finset ι) (k : ℤ) (u) : 0 ≤ ∑ p ∈ I, ∑ q ∈ I, ns (m.a q (m.a p u)) - 2 * k * ∑ p ∈ I, ns (m.a p u) + k * (k+1) * ns u := by
  induction I using Finset.induction generalizing k u with
  | empty =>
    --> ⊢ 0 ≤ ∑ p ∈ ∅, ∑ q ∈ ∅, ns ((m.a q) ((m.a p) u)) - 2 * ↑k * ∑ p ∈ ∅, ns ((m.a p) u) + ↑k * (↑k + 1) * ns u
    have : 0 ≤ k * (k+1) := by rcases le_or_gt 0 k with h | h <;> nlinarith
    simpa using mul_nonneg (by exact_mod_cast this : (0:ℝ) ≤ k * (k+1)) (ns_nn u)
  | insert x I hx ih =>
    --> x : ι;  hx : x ∉ I
    --> ih : ∀ (k : ℤ) (u : Fock), 0 ≤ ∑ p ∈ I, ∑ q ∈ I, ns ((m.a q) ((m.a p) u)) - 2 * ↑k * ∑ p ∈ I, ns ((m.a p) u) + ↑k * (↑k + 1) * ns u
    --> ⊢ 0 ≤ ∑ p ∈ insert x I, ∑ q ∈ insert x I, ns ((m.a q) ((m.a p) u)) - 2 * ↑k * ∑ p ∈ insert x I, ns ((m.a p) u) + ↑k * (↑k + 1) * ns u
    have h1 := ih (k-1) (m.a x u); have h2 := ih k (m.c x u)
    --> h1 : 0 ≤ ∑ p ∈ I, ∑ q ∈ I, ns ((m.a q) ((m.a p) ((m.a x) u))) - 2 * ↑(k - 1) * ∑ p ∈ I, ns ((m.a p) ((m.a x) u)) + ↑(k - 1) * (↑(k - 1) + 1) * ns ((m.a x) u)
    --> h2 : 0 ≤ ∑ p ∈ I, ∑ q ∈ I, ns ((m.a q) ((m.a p) ((m.c x) u))) - 2 * ↑k * ∑ p ∈ I, ns ((m.a p) ((m.c x) u)) + ↑k * (↑k + 1) * ns ((m.c x) u)
    have n {p} (h : p ∈ I) : p ≠ x := by rintro rfl; /-> hx : p ∉ I;  h1 : 0 ≤ ∑ p_1 ∈ I, ∑ q ∈ I, ns ((m.a q) ((m.a p_1) ((m.a p) u))) - 2 * ↑(k - 1) * ∑ p_1 ∈ I, ns ((m.a p_1) ((m.a p) u)) + ↑(k - 1) * (↑(k - 1) + 1) * ns ((m.a p) u);  h2 : 0 ≤ ∑ p_1 ∈ I, ∑ q ∈ I, ns ((m.a q) ((m.a p_1) ((m.c p) u))) - 2 * ↑k * ∑ p_1 ∈ I, ns ((m.a p_1) ((m.c p) u)) + ↑k * (↑k + 1) * ns ((m.c p) u)  ⊢ False -/ exact hx h
    have e1 : ∑ p ∈ I, ns (m.a p u) = ∑ p ∈ I, ns (m.a p (m.a x u)) + ∑ p ∈ I, ns (m.a p (m.c x u)) := by
      rw [← sum_add_distrib]; refine sum_congr rfl fun p hp => ?_
      --> p : ι;  hp : p ∈ I  ⊢ ns ((m.a p) u) = ns ((m.a p) ((m.a x) u)) + ns ((m.a p) ((m.c x) u))
      rw [m.aa p x, m.ac' (n hp), ns_neg, ns_neg, ← m.split]
    have e2 : ∑ p ∈ I, ∑ q ∈ I, ns (m.a q (m.a p u)) = ∑ p ∈ I, ∑ q ∈ I, ns (m.a q (m.a p (m.a x u))) + ∑ p ∈ I, ∑ q ∈ I, ns (m.a q (m.a p (m.c x u))) := by
      simp only [← sum_add_distrib]; refine sum_congr rfl fun p hp => sum_congr rfl fun q hq => ?_
      --> p : ι;  hp : p ∈ I;  q : ι;  hq : q ∈ I
      --> ⊢ ns ((m.a q) ((m.a p) u)) = ns ((m.a q) ((m.a p) ((m.a x) u))) + ns ((m.a q) ((m.a p) ((m.c x) u)))
      rw [m.aa p x, m.ac' (n hp), map_neg, map_neg, m.aa q x, m.ac' (n hq)]; /-> ⊢ ns ((m.a q) ((m.a p) u)) = ns (- -(m.a x) ((m.a q) ((m.a p) u))) + ns (- -(m.c x) ((m.a q) ((m.a p) u))) -/ simp only [ns_neg, ← m.split]
    have e3 (p) : ns (m.a x (m.a p u)) = ns (m.a p (m.a x u)) := by rw [m.aa, ns_neg]
    have e4 : ns (m.a x (m.a x u)) = 0 := by simp [m.a2, ns]
    simp only [sum_insert hx, sum_add_distrib]
    --> ⊢ 0 ≤ ns ((m.a x) ((m.a x) u)) + ∑ q ∈ I, ns ((m.a q) ((m.a x) u)) + (∑ x_1 ∈ I, ns ((m.a x) ((m.a x_1) u)) + ∑ x ∈ I, ∑ q ∈ I, ns ((m.a q) ((m.a x) u))) - 2 * ↑k * (ns ((m.a x) u) + ∑ p ∈ I, ns ((m.a p) u)) + ↑k * (↑k + 1) * ns u
    rw [e4, sum_congr rfl fun p _ => e3 p, e1, e2, m.split x u]; push_cast at h1; linarith
theorem le (p u) : ns (m.a p u) ≤ ns u := by linarith [m.split p u, ns_nn (m.c p u)]
theorem AL_le (l u) : ns (AL m.a l u) ≤ ns u := by
  induction l with
  --> ⊢ ns ((AL m.a []) u) ≤ ns u
  | nil => rfl
  --> i : ι;  ih : ns ((AL m.a l) u) ≤ ns u  ⊢ ns ((AL m.a (i :: l)) u) ≤ ns u
  | cons i l ih => exact (m.le _ _).trans ih
theorem drop {k j} (l) (hk : k ∉ l) (u) : ns (m.c k (m.a j (AL m.a l u))) ≤ ns (m.c k (m.a j u)) := by
  induction l with
  --> hk : k ∉ []  ⊢ ns ((m.c k) ((m.a j) ((AL m.a []) u))) ≤ ns ((m.c k) ((m.a j) u))
  | nil => rfl
  | cons i l ih =>
    --> i : ι;  ih : k ∉ l → ns ((m.c k) ((m.a j) ((AL m.a l) u))) ≤ ns ((m.c k) ((m.a j) u))
    --> hk : k ∉ i :: l  ⊢ ns ((m.c k) ((m.a j) ((AL m.a (i :: l)) u))) ≤ ns ((m.c k) ((m.a j) u))
    refine le_trans ?_ (ih (by grind))
    --> ⊢ ns ((m.c k) ((m.a j) ((AL m.a (i :: l)) u))) ≤ ns ((m.c k) ((m.a j) ((AL m.a l) u)))
    have := m.le i (m.c k (m.a j (AL m.a l u)))
    --> this : ns ((m.a i) ((m.c k) ((m.a j) ((AL m.a l) u)))) ≤ ns ((m.c k) ((m.a j) ((AL m.a l) u)))
    rw [m.ac' (by grind), m.aa] at this; /-> this : ns (-(m.c k) (-(m.a j) ((m.a i) ((AL m.a l) u)))) ≤ ns ((m.c k) ((m.a j) ((AL m.a l) u))) -/ simpa [AL] using this
theorem step (k j l u) (h : k ∉ l ∧ j ∈ l := by decide) : ns (AL m.a l u) - ns (AL m.a (k :: l) u) ≤ ns (m.c k u) - ns (m.c j (m.c k u)) := by
  have A : ns (m.c k (AL m.a l u)) ≤ ns (m.c k (m.a j u)) := by
    induction l with
    --> h : k ∉ [] ∧ j ∈ []  ⊢ ns ((m.c k) ((AL m.a []) u)) ≤ ns ((m.c k) ((m.a j) u))
    | nil => simp at h
    | cons i l ih =>
      --> i : ι;  ih : k ∉ l ∧ j ∈ l → ns ((m.c k) ((AL m.a l) u)) ≤ ns ((m.c k) ((m.a j) u))
      --> h : k ∉ i :: l ∧ j ∈ i :: l  ⊢ ns ((m.c k) ((AL m.a (i :: l)) u)) ≤ ns ((m.c k) ((m.a j) u))
      by_cases e : j = i
      --> e : j = i
      · subst e; /-> h : k ∉ j :: l ∧ j ∈ j :: l  ⊢ ns ((m.c k) ((AL m.a (j :: l)) u)) ≤ ns ((m.c k) ((m.a j) u)) -/ exact m.drop l (by grind) u
      --> e : ¬j = i
      refine le_trans ?_ (ih (by grind))
      --> ⊢ ns ((m.c k) ((AL m.a (i :: l)) u)) ≤ ns ((m.c k) ((AL m.a l) u))
      have := m.le i (m.c k (AL m.a l u))
      --> this : ns ((m.a i) ((m.c k) ((AL m.a l) u))) ≤ ns ((m.c k) ((AL m.a l) u))
      rw [m.ac' (by grind)] at this; /-> this : ns (-(m.c k) ((m.a i) ((AL m.a l) u))) ≤ ns ((m.c k) ((AL m.a l) u)) -/ simpa [AL] using this
  have := m.split j (m.c k u); rw [m.ac' (by grind), ns_neg] at this
  --> this : ns ((m.c k) u) = ns ((m.c k) ((m.a j) u)) + ns ((m.c j) ((m.c k) u))
  have := m.split k (AL m.a l u); simp only [AL, Module.End.mul_apply]; /-> this : ns ((AL m.a l) u) = ns ((m.a k) ((AL m.a l) u)) + ns ((m.c k) ((AL m.a l) u))  ⊢ ns ((AL m.a l) u) - ns ((m.a k) ((AL m.a l) u)) ≤ ns ((m.c k) u) - ns ((m.c j) ((m.c k) u)) -/ linarith
end CAR
def six : List (Fin 3 × Fin 2) := [(0,1),(0,0),(2,1),(2,0),(1,1),(1,0)]
def hw (a b : ℕ) : ℝ := if a = b then 1/2 else if a = 0 ∨ b = 0 then 1/16 else 1/8
theorem hunter (m : CAR (Fin 3 × Fin 2)) (u) : ∑ a, ∑ s, ns (m.a (a,s) u) - 5 * ns u + ∑ a : Fin 3, ∑ b : Fin 3, hw a b * ∑ s, ∑ t, ns (m.c (a,s) (m.c (b,t) u)) ≤ ns (AL m.a six u) := by
  have sw (p q) : ns (m.c p (m.c q u)) = ns (m.c q (m.c p u)) := by rw [m.cc, ns_neg]
  have z (p) : ns (m.c p (m.c p u)) = 0 := by
    have : m.c p (m.c p u) = 0 := by linear_combination (norm := module) (1/2:ℝ) • m.cc p p u
    simp [this, ns]
  have e : ns (AL m.a [(0,0),(0,1),(2,0),(2,1),(1,1),(1,0)] u) = ns (AL m.a six u) := by
    simp [AL, six, m.aa (0,0) (0,1), m.aa (2,0) (2,1)]
  have e0 : ns (AL m.a [(1,0)] u) = ns (m.a (1,0) u) := rfl
  have sp (p) : ns (m.a p u) = ns u - ns (m.c p u) := by linarith [m.split p u]
  have h1 := m.step (1,1) (1,0) [(1,0)] u
  --> h1 : ns ((AL m.a [(1, 0)]) u) - ns ((AL m.a [(1, 1), (1, 0)]) u) ≤ ns ((m.c (1, 1)) u) - ns ((m.c (1, 0)) ((m.c (1, 1)) u))
  have h2 (s t) := m.step (2,s) (1,t) [(1,1),(1,0)] u (by revert s t; /-> ⊢ ∀ (s t : Fin 2), (2, s) ∉ [(1, 1), (1, 0)] ∧ (1, t) ∈ [(1, 1), (1, 0)] -/ decide)
  --> h2 : ∀ (s t : Fin 2), ns ((AL m.a [(1, 1), (1, 0)]) u) - ns ((AL m.a [(2, s), (1, 1), (1, 0)]) u) ≤ ns ((m.c (2, s)) u) - ns ((m.c (1, t)) ((m.c (2, s)) u))
  have h3 (s t) (h : s ≠ t) := m.step (2,t) (2,s) [(2,s),(1,1),(1,0)] u (by revert s t; /-> ⊢ ∀ (s t : Fin 2), s ≠ t → (2, t) ∉ [(2, s), (1, 1), (1, 0)] ∧ (2, s) ∈ [(2, s), (1, 1), (1, 0)] -/ decide)
  --> h3 : ∀ (s t : Fin 2), s ≠ t → ns ((AL m.a [(2, s), (1, 1), (1, 0)]) u) - ns ((AL m.a [(2, t), (2, s), (1, 1), (1, 0)]) u) ≤ ns ((m.c (2, t)) u) - ns ((m.c (2, s)) ((m.c (2, t)) u))
  have h4 (s t) (h : s ≠ t) (a : Fin 3) (ha : a ≠ 0) (r) := m.step (0,s) (a,r) [(2,t),(2,s),(1,1),(1,0)] u (by revert s t a r; /-> ⊢ ∀ (s t : Fin 2), s ≠ t → ∀ (a : Fin 3), a ≠ 0 → ∀ (r : Fin 2), (0, s) ∉ [(2, t), (2, s), (1, 1), (1, 0)] ∧ (a, r) ∈ [(2, t), (2, s), (1, 1), (1, 0)] -/ decide)
  --> h4 : ∀ (s t : Fin 2), s ≠ t → ∀ (a : Fin 3), a ≠ 0 → ∀ (r : Fin 2), ns ((AL m.a [(2, t), (2, s), (1, 1), (1, 0)]) u) - ns ((AL m.a [(0, s), (2, t), (2, s), (1, 1), (1, 0)]) u) ≤ ns ((m.c (0, s)) u) - ns ((m.c (a, r)) ((m.c (0, s)) u))
  have h5 (s t) (h : s ≠ t) := m.step (0,t) (0,s) [(0,s),(2,t),(2,s),(1,1),(1,0)] u (by revert s t; /-> ⊢ ∀ (s t : Fin 2), s ≠ t → (0, t) ∉ [(0, s), (2, t), (2, s), (1, 1), (1, 0)] ∧ (0, s) ∈ [(0, s), (2, t), (2, s), (1, 1), (1, 0)] -/ decide)
  --> h5 : ∀ (s t : Fin 2), s ≠ t → ns ((AL m.a [(0, s), (2, t), (2, s), (1, 1), (1, 0)]) u) - ns ((AL m.a [(0, t), (0, s), (2, t), (2, s), (1, 1), (1, 0)]) u) ≤ ns ((m.c (0, t)) u) - ns ((m.c (0, s)) ((m.c (0, t)) u))
  have a4 := h4 0 1 (by decide) 1 (by decide); have b4 := h4 0 1 (by decide) 2 (by decide)
  --> a4 : ∀ (r : Fin 2), ns ((AL m.a [(2, 1), (2, 0), (1, 1), (1, 0)]) u) - ns ((AL m.a [(0, 0), (2, 1), (2, 0), (1, 1), (1, 0)]) u) ≤ ns ((m.c (0, 0)) u) - ns ((m.c (1, r)) ((m.c (0, 0)) u))
  --> b4 : ∀ (r : Fin 2), ns ((AL m.a [(2, 1), (2, 0), (1, 1), (1, 0)]) u) - ns ((AL m.a [(0, 0), (2, 1), (2, 0), (1, 1), (1, 0)]) u) ≤ ns ((m.c (0, 0)) u) - ns ((m.c (2, r)) ((m.c (0, 0)) u))
  have c4 := h4 1 0 (by decide) 1 (by decide); have d4 := h4 1 0 (by decide) 2 (by decide)
  --> c4 : ∀ (r : Fin 2), ns ((AL m.a [(2, 0), (2, 1), (1, 1), (1, 0)]) u) - ns ((AL m.a [(0, 1), (2, 0), (2, 1), (1, 1), (1, 0)]) u) ≤ ns ((m.c (0, 1)) u) - ns ((m.c (1, r)) ((m.c (0, 1)) u))
  --> d4 : ∀ (r : Fin 2), ns ((AL m.a [(2, 0), (2, 1), (1, 1), (1, 0)]) u) - ns ((AL m.a [(0, 1), (2, 0), (2, 1), (1, 1), (1, 0)]) u) ≤ ns ((m.c (0, 1)) u) - ns ((m.c (2, r)) ((m.c (0, 1)) u))
  rw [sp] at e0; unfold six at *
  --> e : … = ns ((AL m.a [(0, 1), (0, 0), (2, 1), (2, 0), (1, 1), (1, 0)]) u)
  --> e0 : ns ((AL m.a [(1, 0)]) u) = ns u - ns ((m.c (1, 0)) u)
  --> ⊢ … ≤ ns ((AL m.a [(0, 1), (0, 0), (2, 1), (2, 0), (1, 1), (1, 0)]) u)
  simp [Fin.sum_univ_three, hw, sp, z, sw (0,_) (1,_), sw (0,_) (2,_), sw (2,_) (1,_)]
  linarith [h2 0 0, h2 0 1, h2 1 0, h2 1 1, h3 0 1 (by decide), h3 1 0 (by decide), h5 0 1 (by decide), h5 1 0 (by decide), a4 0, a4 1, b4 0, b4 1, c4 0, c4 1, d4 0, d4 1, sw (1,0) (1,1)]

abbrev SO := SpinOrbitals (· % 2) (spinCount 6 3)
def md (p : ℕ) (s : Fin 2) : ℕ := 2 * p + s
@[simp] theorem md_inj (p q s t) : md p s = md q t ↔ p = q ∧ s = t := by unfold md; /-> ⊢ 2 * p + ↑s = 2 * q + ↑t ↔ p = q ∧ s = t -/ omega
@[simp] theorem md_mod (p s) : md p s % 2 = s := by unfold md; omega
@[simp] theorem md_div (p s) : md p s / 2 = p := by unfold md; omega
def rot (a p : Fin 3) : ℝ := ![![1,0,0],![0,√(1/2),√(1/2)],![0,√(1/2),-√(1/2)]] a p
def hp (a p r : ℕ) : ℝ := if a = 0 then (if p = 0 ∧ r = 0 then 1 else 0) else if p = 0 ∨ r = 0 then 0 else if a = 1 ∨ p = r then 1/2 else -(1/2)
theorem rot_mul (a p r) : rot a p * rot a r = hp a p r := by
  have : √(1/2) * √(1/2) = 1/2 := Real.mul_self_sqrt (by norm_num)
  unfold rot; generalize √(1/2) = x at *
  --> x : ℝ;  this : x * x = 1 / 2
  --> ⊢ ![![1, 0, 0], ![0, x, x], ![0, x, -x]] a p * ![![1, 0, 0], ![0, x, x], ![0, x, -x]] a r = hp ↑a ↑p ↑r
  fin_cases a <;> fin_cases p <;> fin_cases r <;> simp [hp, this]
theorem rot_o (a b) : ∑ p, rot a p * rot b p = if a = b then 1 else 0 := by
  have : √(1/2) * √(1/2) = 1/2 := Real.mul_self_sqrt (by norm_num)
  unfold rot; generalize √(1/2) = x at *
  --> x : ℝ;  this : x * x = 1 / 2
  --> ⊢ ∑ p, ![![1, 0, 0], ![0, x, x], ![0, x, -x]] a p * ![![1, 0, 0], ![0, x, x], ![0, x, -x]] b p = if a = b then 1 else 0
  fin_cases a <;> fin_cases b <;> simp [Fin.sum_univ_three, this] <;> norm_num
def ro (a : ℕ → Module.End ℝ Fock) (i : Fin 3 × Fin 2) : Module.End ℝ Fock := ∑ p : Fin 3, rot i.1 p • a (md p i.2)
theorem ro_ap (a i u) : ro a i u = ∑ p : Fin 3, rot i.1 p • a (md p i.2) u := by simp [ro]
theorem ro_anti (a c i j u) : ro a i (ro c j u) + ro c j (ro a i u) = ∑ p : Fin 3, ∑ q : Fin 3, (rot i.1 p * rot j.1 q) • (a (md p i.2) (c (md q j.2) u) + c (md q j.2) (a (md p i.2) u)) := by
  simp only [ro_ap, Fin.sum_univ_three, map_add, map_smul]; module
variable (m : SO)
def loc : CAR (Fin 3 × Fin 2) where
  a := ro m.a
  c := ro m.c
  adj p u w := by simp only [ro_ap, sum_inner, inner_sum, real_inner_smul_left, real_inner_smul_right, m.adjoint]
  aa p q u := by rw [eq_neg_iff_add_eq_zero, ro_anti]; /-> ⊢ ∑ p_1, ∑ q_1, (rot p.1 p_1 * rot q.1 q_1) • ((m.a (md (↑p_1) p.2)) ((m.a (md (↑q_1) q.2)) u) + (m.a (md (↑q_1) q.2)) ((m.a (md (↑p_1) p.2)) u)) = 0 -/ simp [fun p q => eq_neg_iff_add_eq_zero.1 (m.aa p q u)]
  cc p q u := by rw [eq_neg_iff_add_eq_zero, ro_anti]; /-> ⊢ ∑ p_1, ∑ q_1, (rot p.1 p_1 * rot q.1 q_1) • ((m.c (md (↑p_1) p.2)) ((m.c (md (↑q_1) q.2)) u) + (m.c (md (↑q_1) q.2)) ((m.c (md (↑p_1) p.2)) u)) = 0 -/ simp [fun p q => eq_neg_iff_add_eq_zero.1 (m.cc p q u)]
  ac p q u := by
    --> ⊢ (ro m.a p) ((ro m.c q) u) = (if p = q then 1 else 0) • u - (ro m.c q) ((ro m.a p) u)
    rw [eq_sub_iff_add_eq, ro_anti]
    --> ⊢ ∑ p_1, ∑ q_1, (rot p.1 p_1 * rot q.1 q_1) • ((m.a (md (↑p_1) p.2)) ((m.c (md (↑q_1) q.2)) u) + (m.c (md (↑q_1) q.2)) ((m.a (md (↑p_1) p.2)) u)) = (if p = q then 1 else 0) • u
    by_cases h : p.2 = q.2 <;> simp [m.ac, δ, h, Prod.ext_iff, Fin.val_inj, ← sum_smul, rot_o]
def car : CAR (ℕ × Fin 2) := ⟨fun p => m.a (md p.1 p.2), fun p => m.c (md p.1 p.2), fun _ => m.adjoint _, fun _ _ => m.aa _ _, fun _ _ => m.cc _ _, fun p q u => by simp [m.ac, δ, Prod.ext_iff]⟩
def g1 (p q : ℕ) : ℝ := ∑ s, m.γ (md p s) (md q s)
def g2 (p q r t : ℕ) : ℝ := ∑ s, ∑ u, m.Γ (md p s) (md q u) (md r s) (md t u)
def qq (p q r t : ℕ) : ℝ := ∑ s, ∑ u, inner ℝ (m.c (md p s) (m.c (md q u) m.Ψ)) (m.c (md r s) (m.c (md t u) m.Ψ))
theorem g1_c (p q) : g1 m p q = g1 m q p := sum_congr rfl fun _ _ => m.γ_comm _ _
theorem g2_c (p q r t) : g2 m p q r t = g2 m r t p q := sum_congr rfl fun _ _ => sum_congr rfl fun _ _ => m.Γ_comm _ _ _ _
theorem g2_s (p q r t) : g2 m p q r t = g2 m q p t r := by
  unfold g2; rw [sum_comm]; refine sum_congr rfl fun _ _ => sum_congr rfl fun _ _ => ?_
  --> x✝³ : Fin 2;  x✝² : x✝³ ∈ univ;  x✝¹ : Fin 2;  x✝ : x✝¹ ∈ univ
  --> ⊢ Γ m (md p x✝¹) (md q x✝³) (md r x✝¹) (md t x✝³) = Γ m (md q x✝³) (md p x✝¹) (md t x✝³) (md r x✝¹)
  rw [m.Γ_swap_left, m.Γ_swap_right, neg_neg]
theorem δ_md (p q s t) : δ (md p s) (md q t) = if s = t then δ p q else 0 := by simp [δ]; grind
theorem qq_eq (p q r s) : qq m p q r s = 4 * (δ p r * δ q s) - 2 * (δ p s * δ q r) - 2 * (δ p r * g1 m q s) - 2 * (δ q s * g1 m p r) + δ p s * g1 m q r + δ q r * g1 m p s + g2 m p q r s := by
  rw [g2_c, g1_c m q s, g1_c m p r, g1_c m q r, g1_c m p s]; simp [qq, m.Q, δ_md, g1, g2]; ring
def ex (s t : Fin 2) (p q : ℕ) : Fock := m.c (md q t) (m.a (md p s) m.Ψ)
theorem ex_ex (a b p q r s) : inner ℝ (ex m a a p q) (ex m b b r s) = (if a = b then δ q s else 0) * m.γ (md p a) (md r b) + m.Γ (md p a) (md s b) (md q a) (md r b) := by
  rw [ex, ex, m.G, δ_md, m.Γ_swap_right]; /-> ⊢ … - -… = (if a = b then δ q s else 0) * γ m (md p a) (md r b) + Γ m (md p a) (md s b) (md q a) (md r b) -/ ring
def exs (p q) := ex m 0 0 p q + ex m 1 1 p q
theorem exs_exs (p q r s) : inner ℝ (exs m p q) (exs m r s) = δ q s * g1 m p r + g2 m p s q r := by
  simp [exs, inner_add_left, inner_add_right, ex_ex, g1, g2]; ring
theorem exs_psi (p q) : inner ℝ (exs m p q) m.Ψ = g1 m p q := by simp [exs, inner_add_left, ex, m.adjoint, g1, γ]
theorem trip (p q r s) : 3 * (δ q s * g1 m p r) - 2 * g2 m p s r q - g2 m p s q r = 2 * inner ℝ (ex m 0 1 p q) (ex m 0 1 r s) + 2 * inner ℝ (ex m 1 0 p q) (ex m 1 0 r s) + inner ℝ (ex m 0 0 p q - ex m 1 1 p q) (ex m 0 0 r s - ex m 1 1 r s) := by
  have h := exs_exs m p q r s
  --> h : inner ℝ (exs m p q) (exs m r s) = δ q s * g1 m p r + g2 m p s q r
  simp only [exs, inner_add_left, inner_add_right, inner_sub_left, inner_sub_right, ex, m.G, δ_md] at h ⊢
  simp [g1, g2] at h ⊢; linarith
theorem hunt : ∑ p ∈ range 3, g1 m p p - 5 + ∑ p ∈ range 3, ∑ q ∈ range 3, ∑ r ∈ range 3, ∑ s ∈ range 3, (∑ a ∈ range 3, ∑ b ∈ range 3, hw a b * hp a p r * hp b q s) * qq m p q r s ≤ ns (AL (ro m.a) six m.Ψ) := by
  refine le_of_eq_of_le ?_ (hunter (loc m) m.Ψ)
  --> ⊢ … = ∑ a, ∑ s, ns (((loc m).a (a, s)) m.Ψ) - 5 * ns m.Ψ + ∑ a, ∑ b, hw ↑a ↑b * ∑ s, ∑ t, ns (((loc m).c (a, s)) (((loc m).c (b, t)) m.Ψ))
  have A (a) : ∑ s, ns ((loc m).a (a,s) m.Ψ) = ∑ p : Fin 3, ∑ r : Fin 3, hp a p r * g1 m p r := by
    simp only [← rot_mul]
    --> ⊢ ∑ s, ns (((loc m).a (a, s)) m.Ψ) = ∑ x, ∑ x_1, rot a x * rot a x_1 * g1 m ↑x ↑x_1
    simp only [ns, loc, ro_ap, g1, γ, sum_inner, inner_sum, real_inner_smul_left, real_inner_smul_right]
    --> ⊢ ∑ s, ∑ x, ∑ x_1, rot a x * (rot a x_1 * inner ℝ ((m.a (md (↑x_1) s)) m.Ψ) ((m.a (md (↑x) s)) m.Ψ)) = ∑ x, ∑ x_1, rot a x * rot a x_1 * ∑ s, inner ℝ ((m.a (md (↑x) s)) m.Ψ) ((m.a (md (↑x_1) s)) m.Ψ)
    simp only [Fin.sum_univ_three, Fin.sum_univ_two]; ring
  have B (a b) : ∑ s, ∑ t, ns ((loc m).c (a,s) ((loc m).c (b,t) m.Ψ)) = ∑ x : Fin 3 × Fin 3 × Fin 3 × Fin 3, hp a x.1 x.2.2.1 * hp b x.2.1 x.2.2.2 * qq m x.1 x.2.1 x.2.2.1 x.2.2.2 := by
    have this (s t) : ns ((loc m).c (a,s) ((loc m).c (b,t) m.Ψ)) = ∑ x : Fin 3 × Fin 3 × Fin 3 × Fin 3, hp a x.1 x.2.2.1 * hp b x.2.1 x.2.2.2 * inner ℝ (m.c (md x.1 s) (m.c (md x.2.1 t) m.Ψ)) (m.c (md x.2.2.1 s) (m.c (md x.2.2.2 t) m.Ψ)) := by
      simp only [← rot_mul, loc, Fintype.sum_prod_type]; rw [ro_ap]
      --> ⊢ ns (∑ p, rot (a, s).1 p • (m.c (md ↑p (a, s).2)) ((ro m.c (b, t)) m.Ψ)) = ∑ x, ∑ x_1, ∑ x_2, ∑ x_3, rot a x * rot a x_2 * (rot b x_1 * rot b x_3) * inner ℝ ((m.c (md (↑x) s)) ((m.c (md (↑x_1) t)) m.Ψ)) ((m.c (md (↑x_2) s)) ((m.c (md (↑x_3) t)) m.Ψ))
      simp only [ro_ap, map_sum, map_smul, smul_sum]
      --> ⊢ ns (∑ x, ∑ x_1, rot a x • rot b x_1 • (m.c (md (↑x) s)) ((m.c (md (↑x_1) t)) m.Ψ)) = …
      simp only [ns, sum_inner]; simp only [inner_sum, real_inner_smul_left, real_inner_smul_right]
      --> ⊢ ∑ x, ∑ x_1, ∑ x_2, ∑ x_3, rot a x_2 * (rot b x_3 * (rot a x * (rot b x_1 * …))) = ∑ x, ∑ x_1, ∑ x_2, ∑ x_3, rot a x * rot a x_2 * (rot b x_1 * rot b x_3) * inner ℝ ((m.c (md (↑x) s)) ((m.c (md (↑x_1) t)) m.Ψ)) ((m.c (md (↑x_2) s)) ((m.c (md (↑x_3) t)) m.Ψ))
      iterate 4 refine sum_congr rfl fun _ _ => ?_
      --> x✝⁶ : x✝⁷ ∈ univ;  x✝⁴ : x✝⁵ ∈ univ;  x✝² : x✝³ ∈ univ;  x✝ : x✝¹ ∈ univ
      --> ⊢ rot a x✝³ * (rot b x✝¹ * (rot a x✝⁷ * (rot b x✝⁵ * inner ℝ ((m.c (md (↑x✝⁷) s)) ((m.c (md (↑x✝⁵) t)) m.Ψ)) ((m.c (md (↑x✝³) s)) ((m.c (md (↑x✝¹) t)) m.Ψ))))) = rot a x✝⁷ * rot a x✝³ * (rot b x✝⁵ * rot b x✝¹) * inner ℝ ((m.c (md (↑x✝⁷) s)) ((m.c (md (↑x✝⁵) t)) m.Ψ)) ((m.c (md (↑x✝³) s)) ((m.c (md (↑x✝¹) t)) m.Ψ))
      ring
    simp only [this, qq, Fin.sum_univ_two, mul_add, sum_add_distrib]
  simp only [A, B]; congr 1
  --> ⊢ ∑ p ∈ range 3, g1 m p p - 5 = ∑ x, ∑ p, ∑ r, hp ↑x ↑p ↑r * g1 m ↑p ↑r - 5 * ns m.Ψ
  · rw [ns, m.normal]; simp [Fin.sum_univ_three, sum_range_succ, hp]; /-> ⊢ g1 m 0 0 + g1 m 1 1 + g1 m 2 2 = g1 m 0 0 + (2⁻¹ * g1 m 1 1 + 2⁻¹ * g1 m 1 2 + (2⁻¹ * g1 m 2 1 + 2⁻¹ * g1 m 2 2)) + (2⁻¹ * g1 m 1 1 + -(2⁻¹ * g1 m 1 2) + (-(2⁻¹ * g1 m 2 1) + 2⁻¹ * g1 m 2 2)) -/ ring
  --> ⊢ … = ∑ x, ∑ x_1, hw ↑x ↑x_1 * ∑ x_2, hp ↑x ↑x_2.1 ↑x_2.2.2.1 * hp ↑x_1 ↑x_2.2.1 ↑x_2.2.2.2 * qq m ↑x_2.1 ↑x_2.2.1 ↑x_2.2.2.1 ↑x_2.2.2.2
  · simp only [mul_sum]; conv_rhs => enter [2,a]; rw [sum_comm]
    --> ⊢ … = ∑ a, ∑ y, ∑ x, hw ↑a ↑x * (hp ↑a ↑y.1 ↑y.2.2.1 * hp ↑x ↑y.2.1 ↑y.2.2.2 * qq m ↑y.1 ↑y.2.1 ↑y.2.2.1 ↑y.2.2.2)
    conv_rhs => rw [sum_comm]
    --> ⊢ … = ∑ y, ∑ x, ∑ x_1, hw ↑x ↑x_1 * (hp ↑x ↑y.1 ↑y.2.2.1 * hp ↑x_1 ↑y.2.1 ↑y.2.2.2 * qq m ↑y.1 ↑y.2.1 ↑y.2.2.1 ↑y.2.2.2)
    simp only [sum_range, Fintype.sum_prod_type, sum_mul, mul_assoc]
variable (M : ℕ)
theorem condN : 0 ≤ 30 - 10 * ∑ p ∈ range M, g1 m p p + ∑ p ∈ range M, ∑ q ∈ range M, g2 m p q p q := by
  have := (car m).integ (range M ×ˢ univ) 5 m.Ψ
  --> this : 0 ≤ ∑ p ∈ range M ×ˢ univ, ∑ q ∈ range M ×ˢ univ, ns (((car m).a q) (((car m).a p) m.Ψ)) - 2 * ↑5 * ∑ p ∈ range M ×ˢ univ, ns (((car m).a p) m.Ψ) + ↑5 * (↑5 + 1) * ns m.Ψ
  simp only [sum_product, car, ns, m.normal, Fin.sum_univ_two, sum_add_distrib, g1, g2, γ, Γ] at this ⊢
  push_cast at this; linarith
theorem outs (v : ℕ → Fock) : psd M fun i j => inner ℝ (v i) (m.total 0 (v j) + m.total 1 (v j)) - ∑ r ∈ range M, ∑ t, inner ℝ (m.a (md r t) (v i)) (m.a (md r t) (v j)) := by
  have (t : Fin 2) := m.psd_outside (s := t) (I := (range M).image (md · t)) (by simp) M v
  --> this : ∀ (t : Fin 2), psd M fun i j => inner ℝ (v i) ((m.total ↑t) (v j)) - ∑ r ∈ image (fun x => md x t) (range M), inner ℝ ((m.a r) (v i)) ((m.a r) (v j))
  refine psd_congr (psd_add (this 0) (this 1)) fun i _ j _ => ?_
  --> i : ℕ;  x✝¹ : i < M;  j : ℕ;  x✝ : j < M
  --> ⊢ inner ℝ (v i) ((m.total ↑0) (v j)) - ∑ r ∈ image (fun x => md x 0) (range M), inner ℝ ((m.a r) (v i)) ((m.a r) (v j)) + (inner ℝ (v i) ((m.total ↑1) (v j)) - ∑ r ∈ image (fun x => md x 1) (range M), inner ℝ ((m.a r) (v i)) ((m.a r) (v j))) = …
  rw [sum_image (by intro; simp), sum_image (by intro; simp)]; simp [inner_add_right, sum_add_distrib]; ring
def cC (p q : ℕ) := 5 * g1 m p q - ∑ r ∈ range M, g2 m p r q r
theorem condC : psd M (cC m M) := by
  have this (s) := outs m M fun p => m.a (md p s) m.Ψ
  --> this : ∀ (s : Fin 2), psd M fun i j => inner ℝ ((m.a (md i s)) m.Ψ) ((m.total 0) ((m.a (md j s)) m.Ψ) + (m.total 1) ((m.a (md j s)) m.Ψ)) - ∑ r ∈ range M, ∑ t, inner ℝ ((m.a (md r t)) ((m.a (md i s)) m.Ψ)) ((m.a (md r t)) ((m.a (md j s)) m.Ψ))
  refine psd_congr (psd_add (this 0) (this 1)) fun i _ j _ => ?_
  --> i : ℕ;  x✝¹ : i < M;  j : ℕ;  x✝ : j < M  ⊢ (long)
  simp only [m.total_a, m.total_Ψ, map_smul, inner_add_right, inner_sub_right, real_inner_smul_right]
  simp [cC, g1, g2, γ, Γ, spinCount, δ, sum_add_distrib]; ring
theorem condH : psd M fun p q => 2 * δ p q * (6 - ∑ r ∈ range M, g1 m r r) - cC m M q p := by
  have this (s) := outs m M fun p => m.c (md p s) m.Ψ
  --> this : ∀ (s : Fin 2), psd M fun i j => inner ℝ ((m.c (md i s)) m.Ψ) ((m.total 0) ((m.c (md j s)) m.Ψ) + (m.total 1) ((m.c (md j s)) m.Ψ)) - ∑ r ∈ range M, ∑ t, inner ℝ ((m.a (md r t)) ((m.c (md i s)) m.Ψ)) ((m.a (md r t)) ((m.c (md j s)) m.Ψ))
  refine psd_congr (psd_add (this 0) (this 1)) fun i hi j hj => ?_
  --> i : ℕ;  hi : i < M;  j : ℕ;  hj : j < M  ⊢ (long)
  have e (r p q) : inner ℝ (m.a r (m.c p m.Ψ)) (m.a r (m.c q m.Ψ)) = δ r p * δ p q - δ r p * m.γ q r - δ r q * m.γ r p + δ p q * m.γ r r - m.Γ q r p r := by
    simp only [m.ac, inner_sub_left, inner_sub_right, real_inner_smul_left, real_inner_smul_right, m.G, m.normal]
    --> ⊢ δ r q * (δ r p * 1) - δ r q * inner ℝ ((m.c p) ((m.a r) m.Ψ)) m.Ψ - (δ r p * inner ℝ m.Ψ ((m.c q) ((m.a r) m.Ψ)) - (δ p q * γ m r r - Γ m r q r p)) = …
    rw [real_inner_comm (m.c _ _), m.adjoint, m.adjoint, m.Γ_swap_left r, m.Γ_swap_right q, m.γ_comm q r]
    --> ⊢ δ r q * (δ r p * 1) - δ r q * inner ℝ ((m.a r) m.Ψ) ((m.a p) m.Ψ) - (δ r p * inner ℝ ((m.a r) m.Ψ) ((m.a q) m.Ψ) - (δ p q * γ m r r - - -Γ m q r p r)) = δ r p * δ p q - δ r p * γ m r q - δ r q * γ m r p + δ p q * γ m r r - Γ m q r p r
    simp only [γ, δ]; grind
  simp only [e, m.total_c, m.total_Ψ, map_smul, inner_add_right, real_inner_smul_right, m.inner_c, m.normal, δ_md]
  have hh (p q) : inner ℝ (m.a p m.Ψ) (m.a q m.Ψ) = m.γ p q := rfl
  simp only [hh]
  generalize δ i j = d
  --> d : ℝ  ⊢ (long)
  simp [cC, g1, g2, spinCount, δ, sum_add_distrib, hi, hj, ← mul_sum]; ring
theorem condg : psd M (g1 m) := psd_congr (psd_add (Fock.psd_inner M fun p => m.a (md p 0) m.Ψ) (Fock.psd_inner M fun p => m.a (md p 1) m.Ψ)) (by simp [g1, γ])
theorem condh : psd M fun p q => 2 * δ p q - g1 m q p := by
  have this (s) := Fock.psd_inner M fun p => m.c (md p s) m.Ψ
  --> this : ∀ (s : Fin 2), psd M fun i j => inner ℝ ((m.c (md i s)) m.Ψ) ((m.c (md j s)) m.Ψ)
  refine psd_congr (psd_add (this 0) (this 1)) fun i _ j _ => ?_
  --> i : ℕ;  x✝¹ : i < M;  j : ℕ;  x✝ : j < M
  --> ⊢ inner ℝ ((m.c (md i 0)) m.Ψ) ((m.c (md j 0)) m.Ψ) + inner ℝ ((m.c (md i 1)) m.Ψ) ((m.c (md j 1)) m.Ψ) = 2 * δ i j - g1 m j i
  simp only [m.inner_c, m.normal]; simp [δ_md, g1, γ]; /-> ⊢ δ i j - inner ℝ ((m.a (md j 0)) m.Ψ) ((m.a (md i 0)) m.Ψ) + (δ i j - inner ℝ ((m.a (md j 1)) m.Ψ) ((m.a (md i 1)) m.Ψ)) = 2 * δ i j - (inner ℝ ((m.a (md j 0)) m.Ψ) ((m.a (md i 0)) m.Ψ) + inner ℝ ((m.a (md j 1)) m.Ψ) ((m.a (md i 1)) m.Ψ)) -/ ring

open FockSpace Fock
theorem exists_so {n : ℕ} (σ : ℕ → ℕ) {f : ℕ → Space → ℝ} {N up : ℕ} (hup : up ≤ N) (hf : ∀ p < n, Rapid (f p))
    (h : psd n fun p q => δ p q - δ (σ p) (σ q) * ∫ y, f p y * f q y) : ∃ F : ℕ → Label × Space → ℝ, (∀ p, Tame (F p)) ∧
    ∀ ψ : Config N → ℝ, Pauli up ψ → Rapid ψ → ∫ x, ψ x ^ 2 = 1 → ∃ m : SpinOrbitals σ (spinCount N up), m.Ψ = embed up ψ ∧ m.a = (fun p => remove (F p)) ∧
      (∀ p < n, ∀ q < n, σ p = σ q → m.γ p q = spinRdm₁ up ψ (σ p) (f p) (f q)) ∧
      ∀ p < n, ∀ q < n, ∀ r < n, ∀ s < n, σ p = σ r → σ q = σ s →
        m.Γ p q r s = spinRdm₂ up ψ (σ p) (σ q) (f p) (f q) (f r) (f s) := …  -- left out, as it's much like another proof


theorem embed_add {ψ φ : Config 6 → ℝ} (h : Rapid ψ) (h' : Rapid φ) : embed 3 (fun x => ψ x + φ x) = embed 3 ψ + embed 3 φ := by
  unfold embed; rw [← smul_add]; congr 1; ext n z
  --> n : ℕ;  z : Fin n → Label × Space
  --> ⊢ (place 3 fun x => ψ x + φ x).part n z = Vec.part (place 3 ψ + place 3 φ) n z
  rw [part_add, part_place (tame h), part_place (tame h'), part_place (tame (h.add h'))]
  --> ⊢ Pi.single 6 (alt (withSpin 3 fun x => ψ x + φ x)) n z = Pi.single 6 (alt (withSpin 3 ψ)) n z + Pi.single 6 (alt (withSpin 3 φ)) n z
  by_cases e : n = 6
  --> e : n = 6
  · subst e; /-> z : Fin 6 → Label × Space  ⊢ Pi.single 6 … 6 z = Pi.single 6 (alt (withSpin 3 ψ)) 6 z + Pi.single 6 (alt (withSpin 3 φ)) 6 z -/ simp only [Pi.single_eq_same, alt, withSpin, tag, mul_add, sum_add_distrib]
  --> e : ¬n = 6
  · simp [e]
theorem exists_ell {f : ℕ → Space → ℝ} (hf : ∀ p, Rapid (f p)) (h : psd M fun p q => δ p q - ∫ y, f p y * f q y) :
    ∃ ℓ : (Config 6 → ℝ) → ℝ, (∀ (a b : ℝ) ψ φ, Rapid ψ → Rapid φ → ℓ (fun x => a * ψ x + b * φ x) = a * ℓ ψ + b * ℓ φ) ∧
    ∀ ψ, Pauli 3 ψ → Rapid ψ → ∫ x, ψ x ^ 2 = 1 → ℓ ψ ^ 2 ≤ 1 ∧ ∃ m : SO, ns (AL (ro m.a) six m.Ψ) = ℓ ψ ^ 2 ∧
      (∀ p < M, ∀ q < M, g1 m p q = ∑ i, rdm₁ ψ i (f p) (f q)) ∧ ∀ p < M, ∀ q < M, ∀ r < M, ∀ s < M, g2 m p q r s =
      ∑ i, ∑ j ∈ Iio i, (rdm₂ ψ i j (fun y => f p (y 0) * f q (y 1)) (fun y => f r (y 0) * f s (y 1)) + rdm₂ ψ j i (fun y => f p (y 0) * f q (y 1)) (fun y => f r (y 0) * f s (y 1))) := by
  obtain ⟨F, hF, H⟩ := exists_so (n := 2*M) (N := 6) (up := 3) (· % 2) (f := fun p => f (p/2)) (by omega) (fun _ _ => hf _) (by
    --> ⊢ psd (2 * M) fun p q => δ p q - δ (p % 2) (q % 2) * ∫ (y : Space), f (p / 2) y * f (q / 2) y
    refine psd_congr (psd_of_blocks (m := 2) (size := fun _ => M) (fun _ _ => h) (· % 2) (· / 2) (by intro i hi; omega)) fun i _ j _ => ?_
    --> i : ℕ;  x✝¹ : i < 2 * M;  j : ℕ;  x✝ : j < 2 * M
    --> ⊢ (if i % 2 = j % 2 then δ (i / 2) (j / 2) - ∫ (y : Space), f (i / 2) y * f (j / 2) y else 0) = δ i j - δ (i % 2) (j % 2) * ∫ (y : Space), f (i / 2) y * f (j / 2) y
    simp only [δ]; /-> ⊢ (if i % 2 = j % 2 then (if i / 2 = j / 2 then 1 else 0) - … else 0) = (if i = j then 1 else 0) - (if i % 2 = j % 2 then 1 else 0) * … -/ grind)
  --> F : ℕ → Label × Space → ℝ;  hF : ∀ (p : ℕ), Tame (F p)
  --> H : ∀ (ψ : Config 6 → ℝ), Pauli 3 ψ → Rapid ψ → ∫ (x : Config 6), ψ x ^ 2 = 1 → ∃ m, m.Ψ = embed 3 ψ ∧ (m.a = fun p => remove (F p)) ∧ (∀ p < 2 * M, ∀ q < 2 * M, p % 2 = q % 2 → m.γ p q = spinRdm₁ 3 ψ (p % 2) (f (p / 2)) (f (q / 2))) ∧ ∀ p < 2 * M, ∀ q < 2 * M, ∀ r < 2 * M, ∀ s < 2 * M, p % 2 = r % 2 → q % 2 = s % 2 → m.Γ p q r s = spinRdm₂ 3 ψ (p % 2) (q % 2) (f (p / 2)) (f (q / 2)) (f (r / 2)) (f (s / 2))
  refine ⟨fun ψ => (AL (ro fun p => remove (F p)) six (embed 3 ψ)).part 0 Fin.elim0, fun a b ψ φ h1 h2 => ?_, fun ψ hP hψ hn => ?_⟩
  --> a b : ℝ;  ψ φ : Config 6 → ℝ;  h1 : Rapid ψ;  h2 : Rapid φ
  --> ⊢ ((fun ψ => Vec.part ((AL (ro fun p => remove (F p)) six) (embed 3 ψ)) 0 Fin.elim0) fun x => a * ψ x + b * φ x) = a * (fun ψ => Vec.part ((AL (ro fun p => remove (F p)) six) (embed 3 ψ)) 0 Fin.elim0) ψ + b * (fun ψ => Vec.part ((AL (ro fun p => remove (F p)) six) (embed 3 ψ)) 0 Fin.elim0) φ
  · simp only [embed_add (h1.const_mul a) (h2.const_mul b), embed_smul h1, embed_smul h2, map_add, map_smul, part_add, part_smul]
  --> ψ : (Fin 6 → Space) → ℝ;  hP : Pauli 3 ψ;  hψ : Rapid ψ;  hn : ∫ (x : Fin 6 → Space), ψ x ^ 2 = 1
  --> ⊢ (fun ψ => Vec.part ((AL (ro fun p => remove (F p)) six) (embed 3 ψ)) 0 Fin.elim0) ψ ^ 2 ≤ 1 ∧ ∃ m, ns ((AL (ro m.a) six) m.Ψ) = (fun ψ => Vec.part ((AL (ro fun p => remove (F p)) six) (embed 3 ψ)) 0 Fin.elim0) ψ ^ 2 ∧ …
  obtain ⟨m, e1, e2, h1, h2⟩ := H ψ hP hψ hn
  --> m : SpinOrbitals (fun x => x % 2) (spinCount 6 3);  e1 : m.Ψ = embed 3 ψ
  --> e2 : m.a = fun p => remove (F p)
  --> h1 : ∀ p < 2 * M, ∀ q < 2 * M, p % 2 = q % 2 → m.γ p q = spinRdm₁ 3 ψ (p % 2) (f (p / 2)) (f (q / 2))
  --> h2 : ∀ p < 2 * M, ∀ q < 2 * M, ∀ r < 2 * M, ∀ s < 2 * M, p % 2 = r % 2 → q % 2 = s % 2 → m.Γ p q r s = spinRdm₂ 3 ψ (p % 2) (q % 2) (f (p / 2)) (f (q / 2)) (f (r / 2)) (f (s / 2))
  have Z (l : List (Fin 3 × Fin 2)) : ∀ n z, n + l.length ≠ 6 → (AL (ro m.a) l m.Ψ).part n z = 0 := by
    induction l with
    --> ⊢ ∀ (n : ℕ) (z : Fin n → Label × Space), n + [].length ≠ 6 → Vec.part ((AL (ro m.a) []) m.Ψ) n z = 0
    | nil => intro n z h; simp at h; /-> n : ℕ;  z : Fin n → Label × Space;  h : ¬n = 6 -/ simp [AL, e1, embed, part_place (tame hψ), h]
    | cons i l ih =>
      --> i : Fin 3 × Fin 2
      --> ih : ∀ (n : ℕ) (z : Fin n → Label × Space), n + l.length ≠ 6 → Vec.part ((AL (ro m.a) l) m.Ψ) n z = 0
      --> ⊢ ∀ (n : ℕ) (z : Fin n → Label × Space), n + (i :: l).length ≠ 6 → Vec.part ((AL (ro m.a) (i :: l)) m.Ψ) n z = 0
      intro n z h
      --> n : ℕ;  z : Fin n → Label × Space;  h : n + (i :: l).length ≠ 6
      rw [AL, Module.End.mul_apply, ro_ap, part_sum]
      --> ⊢ ∑ i_1, Vec.part (rot i.1 i_1 • (m.a (md (↑i_1) i.2)) ((AL (ro m.a) l) m.Ψ)) n z = 0
      refine sum_eq_zero fun p _ => ?_
      --> p : Fin 3;  x✝ : p ∈ univ  ⊢ Vec.part (rot i.1 p • (m.a (md (↑p) i.2)) ((AL (ro m.a) l) m.Ψ)) n z = 0
      rw [part_smul, congrFun e2, part_remove _ (hF _), lower]
      --> ⊢ rot i.1 p * ∫ (y : Label × Space), F (md (↑p) i.2) y * Vec.part ((AL (ro m.a) l) m.Ψ) (n + 1) (Fin.cons y z) = 0
      simp [ih (n+1) _ (by simp at h; /-> h : ¬n + (l.length + 1) = 6  ⊢ n + 1 + l.length ≠ 6 -/ omega)]
  have E : ns (AL (ro m.a) six m.Ψ) = (AL (ro fun p => remove (F p)) six (embed 3 ψ)).part 0 Fin.elim0 ^ 2 := by
    rw [← e1, ← e2, ns, inner_eq, tsum_eq_single 0]
    --> ⊢ pairing ((AL (ro m.a) six) m.Ψ) ((AL (ro m.a) six) m.Ψ) 0 = Vec.part ((AL (ro m.a) six) m.Ψ) 0 Fin.elim0 ^ 2
    · simp [pairing, sq, Subsingleton.elim (_ : Fin 0 → Label × Space) Fin.elim0, Measure.real, volume_pi]
    --> ⊢ ∀ (b' : ℕ), b' ≠ 0 → pairing ((AL (ro m.a) six) m.Ψ) ((AL (ro m.a) six) m.Ψ) b' = 0
    · intro n hn; /-> n : ℕ;  hn : n ≠ 0  ⊢ pairing ((AL (ro m.a) six) m.Ψ) ((AL (ro m.a) six) m.Ψ) n = 0 -/ simp [pairing, Z six n _ (by simp [six, hn])]
  have lt {p} (h : p < M) (s) : md p s < 2*M := by unfold md; /-> ⊢ 2 * p + ↑s < 2 * M -/ omega
  refine ⟨E ▸ ((loc m).AL_le _ _).trans m.normal.le, m, E, fun p hp q hq => ?_, fun p hp q hq r hr s hs => ?_⟩
  --> p : ℕ;  hp : p < M;  q : ℕ;  hq : q < M  ⊢ g1 m p q = ∑ i, rdm₁ ψ i (f p) (f q)
  · rw [sum_by_spin 3, sum_range]; refine sum_congr rfl fun s _ => ?_
    --> s : Fin 2;  x✝ : s ∈ univ  ⊢ m.γ (md p s) (md q s) = ∑ i with spin 3 i = ↑s, rdm₁ ψ i (f p) (f q)
    rw [h1 _ (lt hp _) _ (lt hq _) (by simp)]; /-> ⊢ spinRdm₁ 3 ψ (md p s % 2) (f (md p s / 2)) (f (md q s / 2)) = ∑ i with spin 3 i = ↑s, rdm₁ ψ i (f p) (f q) -/ simp [spinRdm₁]
  --> p : ℕ;  hp : p < M;  q : ℕ;  hq : q < M;  r : ℕ;  hr : r < M;  s : ℕ;  hs : s < M
  · rw [sum_pairs_by_spin 3 fun i j => rdm₂ ψ i j _ _]; simp only [sum_range]
    --> ⊢ g2 m p q r s = ∑ i, ∑ i_1, ∑ i with spin 3 i = ↑i, ∑ j with spin 3 j = ↑i_1 ∧ j ≠ i, rdm₂ ψ i j (fun y => f p (y 0) * f q (y 1)) fun y => f r (y 0) * f s (y 1)
    refine sum_congr rfl fun a _ => sum_congr rfl fun b _ => ?_
    --> a : Fin 2;  x✝¹ : a ∈ univ;  b : Fin 2;  x✝ : b ∈ univ
    --> ⊢ m.Γ (md p a) (md q b) (md r a) (md s b) = ∑ i with spin 3 i = ↑a, ∑ j with spin 3 j = ↑b ∧ j ≠ i, …
    rw [h2 _ (lt hp _) _ (lt hq _) _ (lt hr _) _ (lt hs _) (by simp) (by simp)]; /-> ⊢ spinRdm₂ 3 ψ (md p a % 2) (md q b % 2) (f (md p a / 2)) (f (md q b / 2)) (f (md r a / 2)) (f (md s b / 2)) = … -/ simp [spinRdm₂]
end BH
end
end

-- Module Sos
def Sos.Facts : Prop :=
  (∀ «p» : ℕ, «p» < (3 : ℕ) → (∀ «q» : ℕ, «q» < (3 : ℕ) → (∀ «r» : ℕ, «r» < (3 : ℕ) → (∀ «s» : ℕ, «s» < (3 : ℕ) → (((Numerics.«Sig» «p» «q») = (Numerics.«Sig» «r» «s»)) ∨ ((Numerics.«Ht» «p» «q» «r» «s») = (0 : ℝ))))))) ∧
  (∀ «j» : ℕ, «j» < (Numerics.«NCert») → (((0 : ℝ) ≤ … (the rest restates the numerics in Lean)
section
set_option maxHeartbeats 200000
noncomputable section
namespace BH
open QM Finset Numerics
open Real hiding sqrt_le_sqrt
open QM.SpinOrbitals
local notation "RM" => range MOrb
def S4 (Y T : T4) : ℝ := ∑ p ∈ RM, ∑ q ∈ RM, ∑ r ∈ RM, ∑ s ∈ RM, Y p q r s * T p q r s
def S2 (Y T : ℕ → ℕ → ℝ) : ℝ := ∑ p ∈ RM, ∑ q ∈ RM, Y p q * T p q
theorem Tri_c (i j) : Tri i j = Tri j i := by simp only [Tri, max_comm, min_comm]
theorem Yk_c (j y p q r s) : Yk j y p q r s = Yk j y r s p q := by
  unfold Yk; by_cases h : Sig p q = Sig r s
  --> h : Sig p q = Sig r s
  --> ⊢ (if Sig p q = Sig r s ∧ YPos y p q < YN y (Sig p q) ∧ YPos y r s < YN y (Sig r s) then Yb j y (Sig p q) (YPos y p q) (YPos y r s) else 0) = if Sig r s = Sig p q ∧ YPos y r s < YN y (Sig r s) ∧ YPos y p q < YN y (Sig p q) then Yb j y (Sig r s) (YPos y r s) (YPos y p q) else 0
  · simp only [h, Yb, Tri_c (YPos y p q), and_comm, eq_comm (a := YPos y p q), mul_comm (YSc _ _ _ (YPos y p q))]
  --> h : ¬Sig p q = Sig r s
  --> ⊢ (if Sig p q = Sig r s ∧ YPos y p q < YN y (Sig p q) ∧ YPos y r s < YN y (Sig r s) then Yb j y (Sig p q) (YPos y p q) (YPos y r s) else 0) = if Sig r s = Sig p q ∧ YPos y r s < YN y (Sig r s) ∧ YPos y p q < YN y (Sig p q) then Yb j y (Sig r s) (YPos y r s) (YPos y p q) else 0
  · simp [h, Ne.symm h]
theorem Lam_c (j y p q) : Lam j y p q = Lam j y q p := by simp only [Lam, Tri_c p, eq_comm (a := OrIr p)]
theorem gramY (h : Sos.Facts) {j y} (hj : j < NCert) (hy : y < 3) (v : ℕ → ℕ → Fock) : 0 ≤ S4 (Yk j y) fun p q r s => inner ℝ (v p q) (v r s) := by
  let I (i : ℕ) := YPos y (i / MOrb) (i % MOrb) < YN y (Sig (i / MOrb) (i % MOrb))
  have P := psd_of_blocks (n := MOrb * MOrb) (m := 9) (size := fun b => if b < 8 then YN y b else 1) (M := fun b => if b < 8 then Yb j y b else 0)
    (by intro b _; split_ifs with e; /-> b : ℕ;  a✝ : b < 9;  e : b < 8  ⊢ psd (YN y b) (Yb j y b) -/ exacts [h.2.2.1 j hj y hy b e, by simp [psd]])
    (fun i => if I i then Sig (i / MOrb) (i % MOrb) else 8) (fun i => if I i then YPos y (i / MOrb) (i % MOrb) else 0)
    (by intro i _; have := Sig_lt (i / MOrb) (i % MOrb); simp only [I]; /-> i : ℕ;  a✝ : i < MOrb * MOrb;  this : Sig (i / MOrb) (i % MOrb) < 8  ⊢ (long) -/ grind)
  --> P : psd (MOrb * MOrb) fun i j_1 => if (if I i then Sig (i / MOrb) (i % MOrb) else 8) = if I j_1 then Sig (j_1 / MOrb) (j_1 % MOrb) else 8 then (if (if I i then Sig (i / MOrb) (i % MOrb) else 8) < 8 then Yb j y (if I i then Sig (i / MOrb) (i % MOrb) else 8) else 0) (if I i then YPos y (i / MOrb) (i % MOrb) else 0) (if I j_1 then YPos y (j_1 / MOrb) (j_1 % MOrb) else 0) else 0
  have := Fock.sum_inner_nonneg P fun i => v (i / MOrb) (i % MOrb)
  refine this.trans_eq ?_
  rw [S4, ← sum_range_div_mod MOrb MOrb]; refine sum_congr rfl fun i _ => ?_
  --> i : ℕ;  x✝ : i ∈ range (MOrb * MOrb)  ⊢ (long)
  rw [← sum_range_div_mod MOrb MOrb]; refine sum_congr rfl fun k _ => ?_
  --> k : ℕ;  x✝ : k ∈ range (MOrb * MOrb)  ⊢ (long)
  clear this; refine congrArg (· * _) ?_; have := Sig_lt (i / MOrb) (i % MOrb); have := Sig_lt (k / MOrb) (k % MOrb)
  --> this✝ : Sig (i / MOrb) (i % MOrb) < 8;  this : Sig (k / MOrb) (k % MOrb) < 8
  --> ⊢ (if (if I i then Sig (i / MOrb) (i % MOrb) else 8) = if I k then Sig (k / MOrb) (k % MOrb) else 8 then (if (if I i then Sig (i / MOrb) (i % MOrb) else 8) < 8 then Yb j y (if I i then Sig (i / MOrb) (i % MOrb) else 8) else 0) (if I i then YPos y (i / MOrb) (i % MOrb) else 0) (if I k then YPos y (k / MOrb) (k % MOrb) else 0) else 0) = Yk j y (i / MOrb) (i % MOrb) (k / MOrb) (k % MOrb)
  simp only [Yk, I, ite_apply, Pi.zero_apply]; clear P; grind
theorem pairs (h : Baz.Facts) (F : ℕ → ℕ → ℝ) : ∑ p ∈ RM, ∑ q ∈ RM, F p q = ∑ b ∈ range 8, ∑ i ∈ range (BkN b), Bw b i * (F (BkP b i) (BkQ b i) + F (BkQ b i) (BkP b i)) := by
  trans ∑ p ∈ RM, ∑ q ∈ RM, (if q ≤ p then (if p = q then 1/2 else 1) else 0) * (F p q + F q p)
  --> ⊢ ∑ p ∈ RM, ∑ q ∈ RM, F p q = ∑ p ∈ RM, ∑ q ∈ RM, (if q ≤ p then if p = q then 1 / 2 else 1 else 0) * (F p q + F q p)
  · simp only [mul_add, sum_add_distrib]; conv_rhs => arg 2; rw [sum_comm]
    --> ⊢ ∑ p ∈ RM, ∑ q ∈ RM, F p q = ∑ x ∈ RM, ∑ x_1 ∈ RM, (if x_1 ≤ x then if x = x_1 then 1 / 2 else 1 else 0) * F x x_1 + ∑ y ∈ RM, ∑ x ∈ RM, (if y ≤ x then if x = y then 1 / 2 else 1 else 0) * F y x
    simp only [← sum_add_distrib]; sc; sc; /-> x✝³ : ℕ;  x✝² : x✝³ ∈ RM;  x✝¹ : ℕ;  x✝ : x✝¹ ∈ RM  ⊢ F x✝³ x✝¹ = (if x✝¹ ≤ x✝³ then if x✝³ = x✝¹ then 1 / 2 else 1 else 0) * F x✝³ x✝¹ + (if x✝³ ≤ x✝¹ then if x✝¹ = x✝³ then 1 / 2 else 1 else 0) * F x✝³ x✝¹ -/ grind
  --> ⊢ ∑ p ∈ RM, ∑ q ∈ RM, (if q ≤ p then if p = q then 1 / 2 else 1 else 0) * (F p q + F q p) = …
  rw [← sum_product', sum_sigma']; simp only [ite_zero_mul, ← sum_filter]; symm
  --> ⊢ ∑ x ∈ (range 8).sigma fun b => range (BkN b), Bw x.fst x.snd * (F (BkP x.fst x.snd) (BkQ x.fst x.snd) + F (BkQ x.fst x.snd) (BkP x.fst x.snd)) = ∑ a ∈ RM ×ˢ RM with a.2 ≤ a.1, (if a.1 = a.2 then 1 / 2 else 1) * (F a.1 a.2 + F a.2 a.1)
  have A := h.1; have B := h.2.1
  --> A : ∀ p < MOrb, ∀ q < MOrb, BkPos p q < BkN (Sig p q) ∧ BkPos p q = BkPos q p ∧ BkP (Sig p q) (BkPos p q) = max p q ∧ BkQ (Sig p q) (BkPos p q) = min p q
  --> B : ∀ b < 8, ∀ i < BkN b, BkP b i < MOrb ∧ BkQ b i ≤ BkP b i ∧ Sig (BkP b i) (BkQ b i) = b ∧ BkPos (BkP b i) (BkQ b i) = i
  refine sum_nbij' (fun x => (BkP x.1 x.2, BkQ x.1 x.2)) (fun x => ⟨Sig x.1 x.2, BkPos x.1 x.2⟩) ?_ ?_ ?_ ?_ fun _ _ => rfl
  --> ⊢ ∀ a ∈ (range 8).sigma fun b => range (BkN b), (BkP a.fst a.snd, BkQ a.fst a.snd) ∈ {a ∈ RM ×ˢ RM | a.2 ≤ a.1}
  · rintro ⟨b,i⟩ e; simp at e ⊢; have := B b e.1 i e.2; /-> b i : ℕ;  e : b < 8 ∧ i < BkN b;  this : BkP b i < MOrb ∧ BkQ b i ≤ BkP b i ∧ Sig (BkP b i) (BkQ b i) = b ∧ BkPos (BkP b i) (BkQ b i) = i  ⊢ (BkP b i < MOrb ∧ BkQ b i < MOrb) ∧ BkQ b i ≤ BkP b i -/ omega
  --> ⊢ ∀ a ∈ {a ∈ RM ×ˢ RM | a.2 ≤ a.1}, ⟨Sig a.1 a.2, BkPos a.1 a.2⟩ ∈ (range 8).sigma fun b => range (BkN b)
  · rintro ⟨p,q⟩ e; simp at e ⊢; /-> p q : ℕ;  e : (p < MOrb ∧ q < MOrb) ∧ q ≤ p  ⊢ Sig p q < 8 ∧ BkPos p q < BkN (Sig p q) -/ exact ⟨Sig_lt _ _, (A p e.1.1 q e.1.2).1⟩
  --> ⊢ ∀ a ∈ …, ⟨Sig (BkP a.fst a.snd, BkQ a.fst a.snd).1 (BkP a.fst a.snd, BkQ a.fst a.snd).2, BkPos (BkP a.fst a.snd, BkQ a.fst a.snd).1 (BkP a.fst a.snd, BkQ a.fst a.snd).2⟩ = a
  · rintro ⟨b,i⟩ e; simp at e ⊢; /-> b i : ℕ;  e : b < 8 ∧ i < BkN b  ⊢ Sig (BkP b i) (BkQ b i) = b ∧ BkPos (BkP b i) (BkQ b i) = i -/ exact (B b e.1 i e.2).2.2
  --> ⊢ ∀ a ∈ {a ∈ RM ×ˢ RM | a.2 ≤ a.1}, (BkP ⟨Sig a.1 a.2, BkPos a.1 a.2⟩.fst ⟨Sig a.1 a.2, BkPos a.1 a.2⟩.snd, BkQ ⟨Sig a.1 a.2, BkPos a.1 a.2⟩.fst ⟨Sig a.1 a.2, BkPos a.1 a.2⟩.snd) = a
  · rintro ⟨p,q⟩ e; simp at e ⊢; have := A p e.1.1 q e.1.2; /-> p q : ℕ;  e : (p < MOrb ∧ q < MOrb) ∧ q ≤ p;  this : BkPos p q < BkN (Sig p q) ∧ BkPos p q = BkPos q p ∧ BkP (Sig p q) (BkPos p q) = max p q ∧ BkQ (Sig p q) (BkPos p q) = min p q  ⊢ BkP (Sig p q) (BkPos p q) = p ∧ BkQ (Sig p q) (BkPos p q) = q -/ omega
theorem bits3 {a b c d e f : ℕ} (h1 : a < 2) (h2 : b < 2) (h3 : d < 2) (h4 : e < 2) (h : a + b*2 + c*4 = d + e*2 + f*4) : a = d ∧ b = e ∧ c = f := by
  interval_cases a <;> interval_cases b <;> interval_cases d <;> interval_cases e <;> omega
theorem Sig_x {p q r s} (h : Sig p q = Sig r s) : Sig p r = Sig q s := by
  have A (a b c d : ℕ) (h : (a+b)%2 = (c+d)%2) : (a+c)%2 = (b+d)%2 := by omega
  obtain ⟨a, b, c⟩ := bits3 (Nat.mod_lt _ two_pos) (Nat.mod_lt _ two_pos) (Nat.mod_lt _ two_pos) (Nat.mod_lt _ two_pos) h
  --> a : (OrIr p + OrIr q) % 2 = (OrIr r + OrIr s) % 2
  --> b : (OrIr p / 2 + OrIr q / 2) % 2 = (OrIr r / 2 + OrIr s / 2) % 2
  --> c : (OrIr p / 4 + OrIr q / 4) % 2 = (OrIr r / 4 + OrIr s / 4) % 2
  rw [Sig, Sig, Numerics.Xor, Numerics.Xor, A _ _ _ _ a, A _ _ _ _ b, A _ _ _ _ c]
theorem Zk_zero (h : Sos.Facts) (j) {p q r s} (n : Sig p q ≠ Sig r s) : Zk j p q r s = 0 := by
  have a : Sig p r ≠ Sig s q := fun e => n (Sig_x (e.trans (Sig_c _ _)))
  have b : Sig p s ≠ Sig r q := fun e => n ((Sig_x (e.trans (Sig_c _ _))).trans (Sig_c _ _))
  have c : Yq j p q r s = 0 := by
    unfold Yq; split_ifs with e
    --> e : p < 3 ∧ q < 3 ∧ r < 3 ∧ s < 3  ⊢ Yk j 2 p q r s - Clam j * Ht p q r s = 0
    · simp [Yk, n, (h.1 p e.1 q e.2.1 r e.2.2.1 s e.2.2.2).resolve_left n]
    --> e : ¬(p < 3 ∧ q < 3 ∧ r < 3 ∧ s < 3)  ⊢ Yk j 2 p q r s = 0
    · simp [Yk, n]
  simp [Zk, c, Yk, a, b]; rintro rfl
  --> n : Sig p q ≠ Sig r q;  a : Sig p r ≠ Sig q q;  b : Sig p q ≠ Sig r q;  c : Yq j p q r q = 0
  --> ⊢ Lam j 0 p r - Lam j 1 p r - Dl p r * LamN j = 0
  have : OrIr p ≠ OrIr r := fun e => n (by simp [Sig, e])
  simp [Lam, this, Dl]; /-> ⊢ p = r → LamN j = 0 -/ grind
theorem sum_lt {n m : ℕ} (h : n ≤ m) (f : ℕ → ℝ) : ∑ i ∈ range m, (if i < n then f i else 0) = ∑ i ∈ range n, f i := by
  rw [← sum_filter]; congr 1; ext; simp; omega
variable (m : SO)
theorem condD (hb : Baz.Facts) (h : Sos.Facts) {j} (hj : j < NCert) : 0 ≤ Phi (g2 m) + 2 * S4 (Zk j) (g2 m) := by
  have A (b) (e : b ∈ range 16) : 0 ≤ ∑ i ∈ range (BkN (b%8)), ∑ k ∈ range (BkN (b%8)), Dm j b i k * bk (g2 m) b i k := by
    have G (s t) := Fock.sum_inner_nonneg (h.2.2.2.1 b (mem_range.1 e) j hj) fun i => m.a (md (BkQ (b%8) i) t) (m.a (md (BkP (b%8) i) s) m.Ψ) + Sg b • m.a (md (BkP (b%8) i) t) (m.a (md (BkQ (b%8) i) s) m.Ψ)
    --> G : ∀ (s t : Fin 2), 0 ≤ ∑ i ∈ range (BkN (b % 8)), ∑ j_1 ∈ range (BkN (b % 8)), Dm j b i j_1 * inner ℝ ((m.a (md (BkQ (b % 8) i) t)) ((m.a (md (BkP (b % 8) i) s)) m.Ψ) + Sg b • (m.a (md (BkP (b % 8) i) t)) ((m.a (md (BkQ (b % 8) i) s)) m.Ψ)) ((m.a (md (BkQ (b % 8) j_1) t)) ((m.a (md (BkP (b % 8) j_1) s)) m.Ψ) + Sg b • (m.a (md (BkP (b % 8) j_1) t)) ((m.a (md (BkQ (b % 8) j_1) s)) m.Ψ))
    refine (add_nonneg (add_nonneg (G 0 0) (G 0 1)) (add_nonneg (G 1 0) (G 1 1))).trans_eq ?_
    simp only [← sum_add_distrib]; sc; sc
    --> x✝² : x✝³ ∈ range (BkN (b % 8));  x✝ : x✝¹ ∈ range (BkN (b % 8))  ⊢ (long)
    simp only [bk, g2, Γ, Fin.sum_univ_two, inner_add_left, inner_add_right, real_inner_smul_left, real_inner_smul_right]
    rcases Sg_sq b with h | h <;> rw [h] <;> ring
  refine (sum_nonneg A).trans_eq ?_
  --> ⊢ ∑ i ∈ range 16, ∑ i_1 ∈ range (BkN (i % 8)), ∑ k ∈ range (BkN (i % 8)), Dm j i i_1 k * bk (g2 m) i i_1 k = Phi (g2 m) + 2 * S4 (Zk j) (g2 m)
  have D (b i k) : Dm j b i k * bk (g2 m) b i k = (if i < SelN b then if k < SelN b then Wb b (max i k) (min i k) * bk (g2 m) b i k else 0 else 0) + Bw (b%8) i * Bw (b%8) k * bk (Zk j) b i k / 2 * bk (g2 m) b i k := by
    simp only [Dm]; rw [add_mul, add_mul, ← ite_and, ite_zero_mul]; refine add_eq_left.2 ?_
    --> ⊢ (if i = k ∧ 8 ≤ b ∧ BkP (b % 8) i = BkQ (b % 8) i then 1 else 0) * bk (g2 m) b i k = 0
    split_ifs with e
    --> e : i = k ∧ 8 ≤ b ∧ BkP (b % 8) i = BkQ (b % 8) i  ⊢ 1 * bk (g2 m) b i k = 0
    · simp only [bk, e.2.2, Sg, not_lt.2 e.2.1, if_false]; /-> ⊢ 1 * (g2 m (BkQ (b % 8) i) (BkQ (b % 8) i) (BkP (b % 8) k) (BkQ (b % 8) k) + g2 m (BkQ (b % 8) i) (BkQ (b % 8) i) (BkQ (b % 8) k) (BkP (b % 8) k) + -1 * (g2 m (BkQ (b % 8) i) (BkQ (b % 8) i) (BkQ (b % 8) k) (BkP (b % 8) k) + g2 m (BkQ (b % 8) i) (BkQ (b % 8) i) (BkP (b % 8) k) (BkQ (b % 8) k))) = 0 -/ ring
    --> e : ¬(i = k ∧ 8 ≤ b ∧ BkP (b % 8) i = BkQ (b % 8) i)  ⊢ 0 * bk (g2 m) b i k = 0
    · ring
  simp only [D, sum_add_distrib]; refine congrArg₂ _ ?_ ?_
  --> ⊢ (∑ x ∈ range 16, ∑ x_1 ∈ range (BkN (x % 8)), ∑ x_2 ∈ range (BkN (x % 8)), if x_1 < SelN x then if x_2 < SelN x then Wb x (max x_1 x_2) (min x_1 x_2) * bk (g2 m) x x_1 x_2 else 0 else 0) = Phi (g2 m)
  · refine sum_congr rfl fun b e => ?_
    --> b : ℕ;  e : b ∈ range 16
    --> ⊢ (∑ x ∈ range (BkN (b % 8)), ∑ x_1 ∈ range (BkN (b % 8)), if x < SelN b then if x_1 < SelN b then Wb b (max x x_1) (min x x_1) * bk (g2 m) b x x_1 else 0 else 0) = ∑ i ∈ range (SelN b), ∑ j ∈ range (SelN b), Wb b (max i j) (min i j) * bk (g2 m) b i j
    simp only [sum_ite_irrel, sum_const_zero, sum_lt (hb.2.2.1 b (mem_range.1 e))]
  --> ⊢ ∑ x ∈ range 16, ∑ x_1 ∈ range (BkN (x % 8)), ∑ x_2 ∈ range (BkN (x % 8)), Bw (x % 8) x_1 * Bw (x % 8) x_2 * bk (Zk j) x x_1 x_2 / 2 * bk (g2 m) x x_1 x_2 = 2 * S4 (Zk j) (g2 m)
  rw [S4, pairs hb, show 16 = 8 + 8 from rfl, sum_range_add, ← sum_add_distrib, mul_sum]
  refine sum_congr rfl fun b e => ?_
  --> b : ℕ;  e : b ∈ range 8  ⊢ (long)
  have e' := mem_range.1 e
  --> e' : b < 8  ⊢ (long)
  have e1 : b % 8 = b := by omega
  have e2 : (8+b) % 8 = b := by omega
  simp only [e1, e2, ← sum_add_distrib]; rw [mul_sum]; refine sum_congr rfl fun i hi => ?_
  --> i : ℕ;  hi : i ∈ range (BkN b)
  --> ⊢ ∑ x ∈ range (BkN b), (Bw b i * Bw b x * bk (Zk j) b i x / 2 * bk (g2 m) b i x + Bw b i * Bw b x * bk (Zk j) (8 + b) i x / 2 * bk (g2 m) (8 + b) i x) = 2 * (Bw b i * ∑ x ∈ RM, ∑ x_1 ∈ RM, (Zk j (BkP b i) (BkQ b i) x x_1 * g2 m (BkP b i) (BkQ b i) x x_1 + Zk j (BkQ b i) (BkP b i) x x_1 * g2 m (BkQ b i) (BkP b i) x x_1))
  rw [pairs hb, sum_eq_single_of_mem b e, mul_sum, mul_sum]
  · sc; simp only [bk, e1, e2, Sg, e', show ¬ 8 + b < 8 by omega, if_true, if_false, g2_s m (BkQ b i)]; /-> x✝ : x✝¹ ∈ range (BkN b)  ⊢ (long) -/ ring
  intro c hc n; refine sum_eq_zero fun k hk => ?_
  --> c : ℕ;  hc : c ∈ range 8;  n : c ≠ b;  k : ℕ;  hk : k ∈ range (BkN c)
  --> ⊢ Bw c k * (Zk j (BkP b i) (BkQ b i) (BkP c k) (BkQ c k) * g2 m (BkP b i) (BkQ b i) (BkP c k) (BkQ c k) + Zk j (BkQ b i) (BkP b i) (BkP c k) (BkQ c k) * g2 m (BkQ b i) (BkP b i) (BkP c k) (BkQ c k) + (Zk j (BkP b i) (BkQ b i) (BkQ c k) (BkP c k) * g2 m (BkP b i) (BkQ b i) (BkQ c k) (BkP c k) + Zk j (BkQ b i) (BkP b i) (BkQ c k) (BkP c k) * g2 m (BkQ b i) (BkP b i) (BkQ c k) (BkP c k))) = 0
  have x := (hb.2.1 b e' i (mem_range.1 hi)).2.2.1; have y := (hb.2.1 c (mem_range.1 hc) k (mem_range.1 hk)).2.2.1
  --> x : Sig (BkP b i) (BkQ b i) = b;  y : Sig (BkP c k) (BkQ c k) = c
  have x' := (Sig_c _ _).trans x; have y' := (Sig_c _ _).trans y
  --> x' : Sig (BkQ b i) (BkP b i) = b;  y' : Sig (BkQ c k) (BkP c k) = c
  simp (disch := omega) only [Zk_zero h]; /-> ⊢ Bw c k * (0 * … + 0 * … + (0 * … + 0 * …)) = 0 -/ ring
theorem S4_a (Y T U : T4) : S4 Y (fun p q r s => T p q r s + U p q r s) = S4 Y T + S4 Y U := by simp only [S4, mul_add, sum_add_distrib]
theorem S4_s (Y T U : T4) : S4 Y (fun p q r s => T p q r s - U p q r s) = S4 Y T - S4 Y U := by simp only [S4, mul_sub, sum_sub_distrib]
theorem S4_m (Y T : T4) (c : ℝ) : S4 Y (fun p q r s => c * T p q r s) = c * S4 Y T := by simp only [S4, mul_sum, mul_left_comm c]
theorem S4_1 (Y : T4) : S4 Y (fun p q r s => g2 m p s q r) = S4 (fun p q r s => Y p r s q) (g2 m) := by sc; /-> x✝¹ : ℕ;  x✝ : x✝¹ ∈ RM  ⊢ ∑ q ∈ RM, ∑ r ∈ RM, ∑ s ∈ RM, Y x✝¹ q r s * (fun p q r s => g2 m p s q r) x✝¹ q r s = ∑ q ∈ RM, ∑ r ∈ RM, ∑ s ∈ RM, (fun p q r s => Y p r s q) x✝¹ q r s * g2 m x✝¹ q r s -/ rw [sum_comm_cycle]
theorem S4_2 (Y : T4) : S4 Y (fun p q r s => g2 m p s r q) = S4 (fun p q r s => Y p s r q) (g2 m) := by sc; rw [sum_comm_cycle]; sc; /-> x✝³ : ℕ;  x✝² : x✝³ ∈ RM;  x✝¹ : ℕ;  x✝ : x✝¹ ∈ RM  ⊢ ∑ x ∈ RM, ∑ y ∈ RM, Y x✝³ x y x✝¹ * (fun p q r s => g2 m p s r q) x✝³ x y x✝¹ = ∑ r ∈ RM, ∑ s ∈ RM, (fun p q r s => Y p s r q) x✝³ x✝¹ r s * g2 m x✝³ x✝¹ r s -/ rw [sum_comm]
macro "dl" : tactic => `(tactic| simp +contextual only [S4, S2, Dl, δ, ite_mul, mul_ite, one_mul, mul_one, zero_mul, mul_zero, sum_ite_irrel, sum_const_zero, sum_ite_eq, sum_ite_eq', if_true, sum_mul])
theorem S4_qs (Y : T4) (g : ℕ → ℕ → ℝ) : S4 Y (fun p q r s => δ q s * g p r) = S2 (fun p q => ∑ r ∈ RM, Y p r q r) g := by dl; sc; /-> x✝¹ : ℕ;  x✝ : x✝¹ ∈ RM  ⊢ ∑ x ∈ RM, ∑ x_1 ∈ RM, Y x✝¹ x x_1 x * g x✝¹ x_1 = ∑ x ∈ RM, ∑ i ∈ RM, Y x✝¹ i x i * g x✝¹ x -/ rw [sum_comm]
theorem S4_qr (Y : T4) (g : ℕ → ℕ → ℝ) : S4 Y (fun p q r s => δ q r * g p s) = S2 (fun p q => ∑ r ∈ RM, Y p r r q) g := by dl; sc; /-> x✝¹ : ℕ;  x✝ : x✝¹ ∈ RM  ⊢ ∑ x ∈ RM, ∑ x_1 ∈ RM, Y x✝¹ x x x_1 * g x✝¹ x_1 = ∑ x ∈ RM, ∑ i ∈ RM, Y x✝¹ i i x * g x✝¹ x -/ rw [sum_comm]
theorem S4_pr (Y : T4) (g : ℕ → ℕ → ℝ) : S4 Y (fun p q r s => δ p r * g q s) = S2 (fun p q => ∑ r ∈ RM, Y r p r q) g := by dl; /-> ⊢ ∑ x ∈ RM, ∑ x_1 ∈ RM, ∑ x_2 ∈ RM, Y x x_1 x x_2 * g x_1 x_2 = ∑ x ∈ RM, ∑ x_1 ∈ RM, ∑ i ∈ RM, Y i x i x_1 * g x x_1 -/ rw [← sum_comm_cycle]
theorem S4_ps (Y : T4) (g : ℕ → ℕ → ℝ) : S4 Y (fun p q r s => δ p s * g q r) = S2 (fun p q => ∑ r ∈ RM, Y r p q r) g := by dl; /-> ⊢ ∑ x ∈ RM, ∑ x_1 ∈ RM, ∑ x_2 ∈ RM, Y x x_1 x_2 x * g x_1 x_2 = ∑ x ∈ RM, ∑ x_1 ∈ RM, ∑ i ∈ RM, Y i x x_1 i * g x x_1 -/ rw [← sum_comm_cycle]
theorem sos (ho : Orb.Facts) (hb : Baz.Facts) (h : Sos.Facts) {j} (hj : j < NCert) :
    Csos j ≤ (1 - Ctilt j) * S2 (Mend 0) (g1 m) + Ctilt j * S2 (Mend 1) (g1 m) + Phi (g2 m) / 2 + Clam j * ns (AL (ro m.a) six m.Ψ) := by
  obtain ⟨n1, n2, -, -, pl, pa⟩ := h.2.1 j hj
  --> n1 : 0 ≤ LamN j;  n2 : 0 ≤ Clam j;  pl : ∀ y < 3, psd MOrb fun p q => Lam j y p q
  --> pa : psd MOrb fun p q => Ared j p q
  have M3 := ho.2.1.2
  --> M3 : 3 ≤ MOrb
  have D := condD m hb h hj
  --> D : 0 ≤ Phi (g2 m) + 2 * S4 (Zk j) (g2 m)
  have G := gramY h hj (y := 0) (by omega) fun p q => exs m p q - YG j p q • m.Ψ
  --> G : 0 ≤ S4 (Yk j 0) fun p q r s => inner ℝ (exs m p q - YG j p q • m.Ψ) (exs m r s - YG j r s • m.Ψ)
  have YY (g : ℕ → ℕ → ℝ) : S4 (Yk j 0) (fun p q r s => YG j r s * g p q) = S2 (Yg j) g := by
    sc; sc; unfold Yg; split_ifs with e
    --> x✝² : x✝³ ∈ RM;  x✝ : x✝¹ ∈ RM;  e : YPos 0 x✝³ x✝¹ < YN 0 (Sig x✝³ x✝¹)
    --> ⊢ ∑ r ∈ RM, ∑ s ∈ RM, Yk j 0 x✝³ x✝¹ r s * (fun p q r s => YG j r s * g p q) x✝³ x✝¹ r s = (∑ r ∈ RM, ∑ s ∈ RM, Yk j 0 x✝³ x✝¹ r s * YG j r s) * g x✝³ x✝¹
    · simp only [sum_mul, mul_assoc]
    --> x✝² : x✝³ ∈ RM;  x✝ : x✝¹ ∈ RM;  e : ¬YPos 0 x✝³ x✝¹ < YN 0 (Sig x✝³ x✝¹)
    --> ⊢ ∑ r ∈ RM, ∑ s ∈ RM, Yk j 0 x✝³ x✝¹ r s * (fun p q r s => YG j r s * g p q) x✝³ x✝¹ r s = 0 * g x✝³ x✝¹
    · simp [Yk, e]
  have Y2 : S4 (Yk j 0) (fun p q r s => YG j p q * g1 m r s) = S2 (Yg j) (g1 m) := by
    rw [← YY, S4, sum4c]; sc; sc; sc; sc; /-> x✝⁶ : x✝⁷ ∈ RM;  x✝⁴ : x✝⁵ ∈ RM;  x✝² : x✝³ ∈ RM;  x✝ : x✝¹ ∈ RM  ⊢ Yk j 0 x✝³ x✝¹ x✝⁷ x✝⁵ * (YG j x✝³ x✝¹ * g1 m x✝⁷ x✝⁵) = Yk j 0 x✝⁷ x✝⁵ x✝³ x✝¹ * (fun p q r s => YG j r s * g1 m p q) x✝⁷ x✝⁵ x✝³ x✝¹ -/ rw [Yk_c]
  simp only [inner_sub_left, inner_sub_right, real_inner_smul_left, real_inner_smul_right, real_inner_comm (exs _ _ _) m.Ψ, exs_exs, exs_psi, m.normal, mul_one, mul_sub, S4_a, S4_s, S4_qs, S4_1, YY, Y2] at G
  --> G : 0 ≤ S2 (fun p q => ∑ r ∈ RM, Yk j 0 p r q r) (g1 m) + S4 (fun p q r s => Yk j 0 p r s q) (g2 m) - S2 (Yg j) (g1 m) - (S2 (Yg j) (g1 m) - S2 (Yg j) (YG j))
  have T : 0 ≤ S4 (Yk j 1) fun p q r s => 3 * (δ q s * g1 m p r) - 2 * g2 m p s r q - g2 m p s q r := by
    simp only [trip, S4_a, S4_m]; have := gramY h hj (y := 1) (by omega)
    --> this : ∀ (v : ℕ → ℕ → Fock), 0 ≤ S4 (Yk j 1) fun p q r s => inner ℝ (v p q) (v r s)
    --> ⊢ 0 ≤ ((2 * S4 (Yk j 1) fun p q r s => inner ℝ (ex m 0 1 p q) (ex m 0 1 r s)) + 2 * S4 (Yk j 1) fun p q r s => inner ℝ (ex m 1 0 p q) (ex m 1 0 r s)) + S4 (Yk j 1) fun p q r s => inner ℝ (ex m 0 0 p q - ex m 1 1 p q) (ex m 0 0 r s - ex m 1 1 r s)
    linarith [this (ex m 0 1), this (ex m 1 0), this fun p q => ex m 0 0 p q - ex m 1 1 p q]
  simp only [S4_s, S4_m, S4_qs, S4_1, S4_2] at T
  --> T : 0 ≤ 3 * S2 (fun p q => ∑ r ∈ RM, Yk j 1 p r q r) (g1 m) - 2 * S4 (fun p q r s => Yk j 1 p s r q) (g2 m) - S4 (fun p q r s => Yk j 1 p r s q) (g2 m)
  have Q : 0 ≤ S4 (Yk j 2) (qq m) := by
    unfold qq; simp only [Fin.sum_univ_two, S4_a]
    have g (s t) := gramY h hj (y := 2) (by omega) fun p q => m.c (md p s) (m.c (md q t) m.Ψ)
    --> g : ∀ (s t : Fin 2), 0 ≤ S4 (Yk j 2) fun p q r s_1 => inner ℝ ((m.c (md p s)) ((m.c (md q t)) m.Ψ)) ((m.c (md r s)) ((m.c (md s_1 t)) m.Ψ))
    --> ⊢ (long)
    exact add_nonneg (add_nonneg (g 0 0) (g 0 1)) (add_nonneg (g 1 0) (g 1 1))
  have H := mul_le_mul_of_nonneg_left (hunt m) n2
  --> H : Clam j * (∑ p ∈ range 3, g1 m p p - 5 + ∑ p ∈ range 3, ∑ q ∈ range 3, ∑ r ∈ range 3, ∑ s ∈ range 3, (∑ a ∈ range 3, ∑ b ∈ range 3, hw a b * hp a p r * hp b q s) * qq m p q r s) ≤ Clam j * ns ((AL (ro m.a) six) m.Ψ)
  have Q2 : S4 (Yq j) (qq m) = S4 (Yk j 2) (qq m) - Clam j * ∑ p ∈ range 3, ∑ q ∈ range 3, ∑ r ∈ range 3, ∑ s ∈ range 3, (∑ a ∈ range 3, ∑ b ∈ range 3, hw a b * hp a p r * hp b q s) * qq m p q r s := by
    have e (p q r s) : Yq j p q r s = Yk j 2 p q r s - Clam j * if p < 3 then if q < 3 then if r < 3 then if s < 3 then Ht p q r s else 0 else 0 else 0 else 0 := by simp only [Yq, ← ite_and]; /-> ⊢ (if p < 3 ∧ q < 3 ∧ r < 3 ∧ s < 3 then Yk j 2 p q r s - Clam j * Ht p q r s else Yk j 2 p q r s) = Yk j 2 p q r s - Clam j * if p < 3 ∧ q < 3 ∧ r < 3 ∧ s < 3 then Ht p q r s else 0 -/ split_ifs <;> ring
    simp only [S4, e, sub_mul, sum_sub_distrib, mul_assoc (Clam j), ← mul_sum, ite_zero_mul, sum_ite_irrel, sum_const_zero, sum_lt M3]; /-> ⊢ ∑ x ∈ RM, ∑ x_1 ∈ RM, ∑ x_2 ∈ RM, ∑ x_3 ∈ RM, Yk j 2 x x_1 x_2 x_3 * qq m x x_1 x_2 x_3 - Clam j * ∑ i ∈ range 3, ∑ i_1 ∈ range 3, ∑ i_2 ∈ range 3, ∑ i_3 ∈ range 3, Ht i i_1 i_2 i_3 * qq m i i_1 i_2 i_3 = ∑ p ∈ RM, ∑ q ∈ RM, ∑ r ∈ RM, ∑ s ∈ RM, Yk j 2 p q r s * qq m p q r s - … -/ rfl
  have Q3 : S4 (Yq j) (qq m) = S4 (Yq j) fun p q r s => qq m p q r s := rfl
  conv_rhs at Q3 => simp only [qq_eq, S4_a, S4_s, S4_m, S4_pr, S4_ps, S4_qr, S4_qs]
  --> Q3 : S4 (Yq j) (qq m) = 4 * S2 (fun p q => ∑ r ∈ RM, Yq j r p r q) δ - 2 * S2 (fun p q => ∑ r ∈ RM, Yq j r p q r) δ - 2 * S2 (fun p q => ∑ r ∈ RM, Yq j r p r q) (g1 m) - 2 * S2 (fun p q => ∑ r ∈ RM, Yq j p r q r) (g1 m) + S2 (fun p q => ∑ r ∈ RM, Yq j r p q r) (g1 m) + S2 (fun p q => ∑ r ∈ RM, Yq j p r r q) (g1 m) + S4 (Yq j) (g2 m)
  have N := mul_nonneg n1 (condN m MOrb)
  --> N : 0 ≤ LamN j * (30 - 10 * ∑ p ∈ RM, g1 m p p + ∑ p ∈ RM, ∑ q ∈ RM, g2 m p q p q)
  have A := psd_trace pa (condg m MOrb) fun _ _ _ _ => g1_c m _ _
  --> A : 0 ≤ ∑ i ∈ RM, ∑ j_1 ∈ RM, Ared j i j_1 * g1 m i j_1
  have tr {B} (y) (hy : y < 3) (hB : psd MOrb B) : 0 ≤ S2 (Lam j y) B := by
    simpa only [S2, mul_comm] using psd_trace hB (pl y hy) fun _ _ _ _ => Lam_c _ _ _ _
  have C0 := tr 0 (by omega) (condC m MOrb); have C1 := tr 1 (by omega) (psd_transpose (condH m MOrb)); have C2 := tr 2 (by omega) (psd_transpose (condh m MOrb))
  --> C0 : 0 ≤ S2 (Lam j 0) (cC m MOrb)
  --> C1 : 0 ≤ S2 (Lam j 1) fun i j => 2 * δ j i * (6 - ∑ r ∈ RM, g1 m r r) - cC m MOrb i j
  --> C2 : 0 ≤ S2 (Lam j 2) fun i j => 2 * δ j i - g1 m i j
  have E0 (y) : S2 (Lam j y) (cC m MOrb) = 5 * S2 (Lam j y) (g1 m) - S4 (fun p q r s => if q = s then Lam j y p r else 0) (g2 m) := by
    dl; simp only [cC, mul_sub, sum_sub_distrib, mul_sum, mul_left_comm (5:ℝ)]; rw [sub_right_inj]; sc; /-> x✝ : x✝¹ ∈ RM  ⊢ ∑ x ∈ RM, ∑ i ∈ RM, Lam j y x✝¹ x * g2 m x✝¹ i x i = ∑ x ∈ RM, ∑ x_1 ∈ RM, Lam j y x✝¹ x_1 * g2 m x✝¹ x x_1 x -/ rw [sum_comm]
  have E1 (y) (c : ℝ) (g : ℕ → ℕ → ℝ) : S2 (Lam j y) (fun p q => 2 * δ q p * c - g p q) = LamT j y * (2 * c) - S2 (Lam j y) g := by
    simp only [S2, mul_sub, sum_sub_distrib, LamT]; /-> ⊢ ∑ x ∈ RM, ∑ x_1 ∈ RM, Lam j y x x_1 * (2 * δ x_1 x * c) - ∑ x ∈ RM, ∑ x_1 ∈ RM, Lam j y x x_1 * g x x_1 = (∑ p ∈ RM, Lam j y p p) * (2 * c) - ∑ p ∈ RM, ∑ q ∈ RM, Lam j y p q * g p q -/ dl
  have E2 := E1 2 1 (g1 m); simp only [mul_one] at E2
  --> E2 : (S2 (Lam j 2) fun p q => 2 * δ q p - g1 m p q) = LamT j 2 * 2 - S2 (Lam j 2) (g1 m)
  rw [E0] at C0; rw [E1, E0] at C1; rw [E2] at C2
  --> C0 : 0 ≤ 5 * S2 (Lam j 0) (g1 m) - S4 (fun p q r s => if q = s then Lam j 0 p r else 0) (g2 m)
  --> C1 : 0 ≤ LamT j 1 * (2 * (6 - ∑ r ∈ RM, g1 m r r)) - (5 * S2 (Lam j 1) (g1 m) - S4 (fun p q r s => if q = s then Lam j 1 p r else 0) (g2 m))
  --> C2 : 0 ≤ LamT j 2 * 2 - S2 (Lam j 2) (g1 m)
  have Z : S4 (Zk j) (g2 m) = S4 (fun p q r s => if q = s then Lam j 0 p r else 0) (g2 m) - S4 (fun p q r s => if q = s then Lam j 1 p r else 0) (g2 m) - LamN j * S4 (fun p q r s => Dl q s * Dl p r) (g2 m) - S4 (fun p q r s => Yk j 0 p r s q) (g2 m) + 2 * S4 (fun p q r s => Yk j 1 p s r q) (g2 m) + S4 (fun p q r s => Yk j 1 p r s q) (g2 m) - S4 (Yq j) (g2 m) := by
    simp only [S4, mul_sum, ← sum_add_distrib, ← sum_sub_distrib]; sc; sc; sc; sc; unfold Zk Dl; /-> x✝⁶ : x✝⁷ ∈ RM;  x✝⁴ : x✝⁵ ∈ RM;  x✝² : x✝³ ∈ RM;  x✝ : x✝¹ ∈ RM  ⊢ (long) -/ split_ifs <;> ring
  have Z2 : S4 (fun p q r s => Dl q s * Dl p r) (g2 m) = ∑ p ∈ RM, ∑ q ∈ RM, g2 m p q p q := by dl
  have AA : S2 (Ared j) (g1 m) = (1 - Ctilt j) * S2 (Mend 0) (g1 m) + Ctilt j * S2 (Mend 1) (g1 m) + S2 (fun p q => Dl p q * if p < 3 then Clam j else 0) (g1 m) + (2 * LamT j 1 + 10 * LamN j) * S2 Dl (g1 m) - 5 * S2 (Lam j 0) (g1 m) + 5 * S2 (Lam j 1) (g1 m) + S2 (Lam j 2) (g1 m) + 2 * S2 (Yg j) (g1 m) - S2 (fun p q => ∑ r ∈ RM, Yk j 0 p r q r) (g1 m) - 3 * S2 (fun p q => ∑ r ∈ RM, Yk j 1 p r q r) (g1 m) + 2 * S2 (fun p q => ∑ r ∈ RM, Yq j r p r q) (g1 m) + 2 * S2 (fun p q => ∑ r ∈ RM, Yq j p r q r) (g1 m) - S2 (fun p q => ∑ r ∈ RM, Yq j r p q r) (g1 m) - S2 (fun p q => ∑ r ∈ RM, Yq j p r r q) (g1 m) := by
    simp only [S2, mul_sum, ← sum_add_distrib, ← sum_sub_distrib]; sc; sc
    --> x✝² : x✝³ ∈ RM;  x✝ : x✝¹ ∈ RM  ⊢ (long)
    simp only [Ared, sum_add_distrib, sum_sub_distrib, ← mul_sum]; ring
  have A1 : S2 Dl (g1 m) = ∑ p ∈ RM, g1 m p p := by dl
  have A2 : S2 (fun p q => Dl p q * if p < 3 then Clam j else 0) (g1 m) = Clam j * ∑ p ∈ range 3, g1 m p p := by dl; /-> ⊢ (∑ x ∈ RM, if x < 3 then Clam j * g1 m x x else 0) = Clam j * ∑ p ∈ range 3, g1 m p p -/ rw [sum_lt M3, mul_sum]
  have K1 : S2 (fun p q => ∑ r ∈ RM, Yq j r p r q) δ = ∑ p ∈ RM, ∑ q ∈ RM, Yq j p q p q := by dl; /-> ⊢ ∑ x ∈ RM, ∑ x_1 ∈ RM, Yq j x_1 x x_1 x = ∑ p ∈ RM, ∑ q ∈ RM, Yq j p q p q -/ rw [sum_comm]
  have K2 : S2 (fun p q => ∑ r ∈ RM, Yq j r p q r) δ = ∑ p ∈ RM, ∑ q ∈ RM, Yq j p q q p := by dl; /-> ⊢ ∑ x ∈ RM, ∑ x_1 ∈ RM, Yq j x_1 x x x_1 = ∑ p ∈ RM, ∑ q ∈ RM, Yq j p q q p -/ rw [sum_comm]
  have K3 : S2 (Yg j) (YG j) = ∑ p ∈ RM, ∑ q ∈ RM, YG j p q * Yg j p q := by sc; sc; /-> x✝² : x✝³ ∈ RM;  x✝ : x✝¹ ∈ RM  ⊢ Yg j x✝³ x✝¹ * YG j x✝³ x✝¹ = YG j x✝³ x✝¹ * Yg j x✝³ x✝¹ -/ ring
  change 0 ≤ S2 (Ared j) (g1 m) at A
  rw [A1, A2] at AA; rw [Z2] at Z
  --> Z : S4 (Zk j) (g2 m) = … - LamN j * ∑ p ∈ RM, ∑ q ∈ RM, g2 m p q p q - … + … + … - S4 (Yq j) (g2 m)
  --> AA : S2 (Ared j) (g1 m) = … + Clam j * ∑ p ∈ range 3, g1 m p p + (2 * LamT j 1 + 10 * LamN j) * ∑ p ∈ RM, g1 m p p - 5 * S2 (Lam j 0) (g1 m) + 5 * S2 (Lam j 1) (g1 m) + S2 (Lam j 2) (g1 m) + 2 * S2 (Yg j) (g1 m) - … - … + … + … - … - …
  simp only [Csos, sum_add_distrib, sum_sub_distrib, ← mul_sum]
  --> ⊢ -5 * Clam j - 12 * LamT j 1 - 30 * LamN j - 2 * LamT j 2 - (∑ x ∈ RM, ∑ x_1 ∈ RM, YG j x x_1 * Yg j x x_1 + 4 * ∑ i ∈ RM, ∑ i_1 ∈ RM, Yq j i i_1 i i_1 - 2 * ∑ i ∈ RM, ∑ i_1 ∈ RM, Yq j i i_1 i_1 i) ≤ …
  linarith
end BH
end
end

-- Module One
def One.Facts : Prop :=
  (((0 : ℝ) < (Numerics.«Gam»)) ∧ (∀ «e» : ℕ, «e» < (2 : ℕ) → ((Numerics.«Tlow») ≤ (Numerics.«Tval» «e»)))) ∧
  (∀ «b» : ℕ, «b» < (4 : ℕ) → ((∀ «i» : ℕ, «i» < (Numerics.«NU» «b») → (((Numerics.«Par1» (Numerics.«UI» «b» «i» (0 : ℕ))) = («b» % (2 : ℕ))) ∧ ((Numerics.«Par1» … (the rest restates the numerics in Lean)
section
noncomputable section
namespace BH
open QM Finset Numerics
open Real hiding sqrt_le_sqrt
set_option maxHeartbeats 200000
def gf (b j : ℕ) : Space → ℝ := if j < NBl then bl b j else orb (BO b (j - NBl))
theorem rapid_gf (b j) : Rapid (gf b j) := by unfold gf; /-> ⊢ Rapid (if j < NBl then bl b j else orb (BO b (j - NBl))) -/ split_ifs <;> fun_prop
theorem ip_gf {u} (hu : Rapid u) (b j) : ip u (gf b j) = if j < NBl then BlS j * ip u (p0 (Pick (BlX j 0 (b%2)) (BlX j 1 (b/2)) (BlZ j))) else
    ∑ i ∈ range (Olen (BO b (j - NBl))), Oco (BO b (j - NBl)) i * ∑ t ∈ range (XyN (PrF (Ost (BO b (j - NBl)) + i))), XyC (PrF (Ost (BO b (j - NBl)) + i)) t * ip u (p0 (PrId (Ost (BO b (j - NBl)) + i) t)) := by
  unfold gf; split_ifs
  --> h✝ : j < NBl  ⊢ ip u (bl b j) = BlS j * ip u (p0 (Pick (BlX j 0 (b % 2)) (BlX j 1 (b / 2)) (BlZ j)))
  · simp only [ip, bl, mul_left_comm (u _), integral_const_mul]
  --> h✝ : ¬j < NBl  ⊢ ip u (orb (BO b (j - NBl))) = …
  refine (ip_lc' (fun _ => (trial_prim _).rapid) hu).trans ?_; sc; congr 1
  --> x✝ : x✝¹ ∈ range (Olen (BO b (j - NBl)))
  --> ⊢ ip u (prim (Ost (BO b (j - NBl)) + x✝¹)) = ∑ t ∈ range (XyN (PrF (Ost (BO b (j - NBl)) + x✝¹))), XyC (PrF (Ost (BO b (j - NBl)) + x✝¹)) t * ip u (p0 (PrId (Ost (BO b (j - NBl)) + x✝¹) t))
  exact ip_lc' (fun _ => (trial_pr _ _).rapid) hu
theorem Gg2 (b j x y z) : Gg 2 b j x y z = ip (gf b j) (p0 (Pick x y z)) := by rw [ip_c, ip_gf (by fun_prop)]; simp only [Gg, GH2]; rfl
theorem Gg_eq {e} (he : e < 2) (b j x y z) : Gg e b j x y z = ip (gf b j) (HP e (Pick x y z)) := by rw [ip_c, ip_gf (by fun_prop)]; simp only [Gg, GH_eq he]; rfl
theorem Ggg_eq (b k j) : Ggg b k j = ip (gf b k) (gf b j) := by rw [ip_gf (rapid_gf _ _)]; simp only [Ggg, Gg2]; rfl
abbrev ui (b i : ℕ) := Pick (UI b i 0) (UI b i 1) (UI b i 2)
def al (b i : ℕ) : Space → ℝ := if i < NU b then p0 (ui b i) else fun _ => 0
def be (e b i : ℕ) : Space → ℝ := if i < NU b then HP e (ui b i) else fun _ => 0
def rh (e b i : ℕ) : Space → ℝ := if i < NU b then HP e (ui b i) else fun x => -1 * gf b (i - NU b) x
theorem t_al (b i) : Trial (al b i) := by unfold al; /-> ⊢ Trial (if i < NU b then p0 (ui b i) else fun x => 0) -/ split_ifs <;> fun_prop
theorem r_be (e b i) : Rapid (be e b i) := by unfold be; /-> ⊢ Rapid (if i < NU b then HP e (ui b i) else fun x => 0) -/ split_ifs <;> fun_prop
theorem r_rh (e b i) : Rapid (rh e b i) := by unfold rh; split_ifs; /-> h✝ : i < NU b  ⊢ Rapid (HP e (ui b i)) -/ exacts [rapid_HP _ _, (rapid_gf _ _).const_mul _]
theorem hq_al (e b i) {u} (hu : Trial u) : hq e (al b i) u = ip (be e b i) u := by
  unfold al be; split_ifs; exact hq_p0 _ _ hu; /-> h✝ : ¬i < NU b  ⊢ hq e (fun x => 0) u = ip (fun x => 0) u -/ simp [hq, ip, form₁, pd]
def AA (e b i l : ℕ) := ip (be e b i) (al b l) + ip (rh e b i) (rh e b l) / Gam
theorem AA_c (e b i l) : AA e b i l = AA e b l i := by unfold AA; /-> ⊢ ip (be e b i) (al b l) + ip (rh e b i) (rh e b l) / Gam = ip (be e b l) (al b i) + ip (rh e b l) (rh e b i) / Gam -/ rw [← hq_al _ _ _ (t_al _ _), ← hq_al _ _ _ (t_al _ _), hq_c, ip_c]
theorem At_eq (hg : Gram.Facts) {e b i l} (he : e < 2) (h : l ≤ i) (hi : i < NW b) : At e b i l = AA e b i l := by
  rw [At, if_pos ⟨h, hi⟩, GH_eq he, GHH_eq hg, Gg_eq he, Ggg_eq]; unfold AA be al rh
  split_ifs <;> first | omega | simp [ip, integral_neg]
theorem quad_tri (A : ℕ → ℕ → ℝ) (h : ∀ i j, A i j = A j i) (x : ℕ → ℝ) (n) : quad n A x = ∑ i ∈ range n, x i * (2 * ∑ l ∈ range i, A i l * x l + A i i * x i) := by
  induction n with
  --> ⊢ quad 0 A x = ∑ i ∈ range 0, x i * (2 * ∑ l ∈ range i, A i l * x l + A i i * x i)
  | zero => simp [quad]
  | succ n ih =>
    --> ih : quad n A x = ∑ i ∈ range n, x i * (2 * ∑ l ∈ range i, A i l * x l + A i i * x i)
    --> ⊢ quad (n + 1) A x = ∑ i ∈ range (n + 1), x i * (2 * ∑ l ∈ range i, A i l * x l + A i i * x i)
    rw [sum_range_succ, ← ih]; simp only [quad, sum_range_succ, sum_add_distrib]
    --> ⊢ ∑ x_1 ∈ range n, ∑ j ∈ range n, x x_1 * A x_1 j * x j + ∑ j ∈ range n, x n * A n j * x j + (∑ x_1 ∈ range n, x x_1 * A x_1 n * x n + x n * A n n * x n) = ∑ x_1 ∈ range n, ∑ j ∈ range n, x x_1 * A x_1 j * x j + x n * (2 * ∑ l ∈ range n, A n l * x l + A n n * x n)
    have a : ∑ i ∈ range n, x i * A i n * x n = x n * ∑ l ∈ range n, A n l * x l := by rw [mul_sum]; sc; rw [h]; /-> x✝ : x✝¹ ∈ range n  ⊢ x x✝¹ * A n x✝¹ * x n = x n * (A n x✝¹ * x x✝¹) -/ ring
    rw [a]; simp only [mul_assoc, ← mul_sum]; /-> ⊢ ∑ x_1 ∈ range n, x x_1 * ∑ i ∈ range n, A x_1 i * x i + x n * ∑ i ∈ range n, A n i * x i + (x n * ∑ l ∈ range n, A n l * x l + x n * (A n n * x n)) = ∑ x_1 ∈ range n, x x_1 * ∑ i ∈ range n, A x_1 i * x i + … -/ ring
theorem quad_mm (n m) (U V : ℕ → ℕ → ℝ) (c) : quad n (fun j k => ∑ i ∈ range m, U j i * V k i) c = ∑ i ∈ range m, (∑ j ∈ range n, c j * U j i) * ∑ j ∈ range n, c j * V j i := by
  simp only [sum_mul_sum]; simp only [quad, mul_sum, sum_mul]; rw [sum_comm_cycle]; sc; sc; sc; ring
theorem oblocks (h : One.Facts) (F : ℕ → ℝ) : ∑ p ∈ range MOrb, F p = ∑ b ∈ range 4, ∑ j ∈ range (NO b), F (BO b j) := by
  rw [sum_sigma']; symm
  --> ⊢ ∑ x ∈ (range 4).sigma fun b => range (NO b), F (BO x.fst x.snd) = ∑ p ∈ range MOrb, F p
  refine sum_nbij' (fun x => BO x.1 x.2) (fun p => ⟨OrIr p % 4, BOi p⟩) ?_ ?_ ?_ ?_ fun _ _ => rfl
  --> ⊢ ∀ a ∈ (range 4).sigma fun b => range (NO b), BO a.fst a.snd ∈ range MOrb
  · rintro ⟨b,i⟩ e; simp at e ⊢; /-> b i : ℕ;  e : b < 4 ∧ i < NO b  ⊢ BO b i < MOrb -/ exact ((h.2.1 b e.1).2 i e.2).1
  --> ⊢ ∀ a ∈ range MOrb, ⟨OrIr a % 4, BOi a⟩ ∈ (range 4).sigma fun b => range (NO b)
  · intro p e; simp at e ⊢; /-> p : ℕ;  e : p < MOrb  ⊢ OrIr p % 4 < 4 ∧ BOi p < NO (OrIr p % 4) -/ exact ⟨by omega, (h.2.2.1 p e).1⟩
  --> ⊢ ∀ a ∈ (range 4).sigma fun b => range (NO b), ⟨OrIr (BO a.fst a.snd) % 4, BOi (BO a.fst a.snd)⟩ = a
  · rintro ⟨b,i⟩ e; simp at e ⊢; /-> b i : ℕ;  e : b < 4 ∧ i < NO b  ⊢ OrIr (BO b i) % 4 = b ∧ BOi (BO b i) = i -/ exact ((h.2.1 b e.1).2 i e.2).2
  --> ⊢ ∀ a ∈ range MOrb, BO ⟨OrIr a % 4, BOi a⟩.fst ⟨OrIr a % 4, BOi a⟩.snd = a
  · intro p e; /-> p : ℕ;  e : p ∈ range MOrb  ⊢ BO ⟨OrIr p % 4, BOi p⟩.fst ⟨OrIr p % 4, BOi p⟩.snd = p -/ exact (h.2.2.1 p (mem_range.1 e)).2
theorem one (hr : Rad.Facts) (ho : Orb.Facts) (hb : Blob.Facts) (hg : Gram.Facts) (h : One.Facts) {e} (he : e < 2) {u} (hu : Trial u) :
    S2 (Mend e) (fun p q => ip (orb p) u * ip (orb q) u) ≤ hq e u u + Gam * ip u u := by
  obtain ⟨c, hc⟩ : ∃ c : ℕ → ℕ → ℝ, ∀ b j, ip (gf b j) u = c b j := ⟨_, fun _ _ => rfl⟩
  obtain ⟨x, hx⟩ : ∃ x : ℕ → ℕ → ℝ, ∀ b i, ∑ j ∈ range (NG b), c b j * Ww e b j i = x b i := ⟨_, fun _ _ => rfl⟩
  have ra (b i) := (t_al b i).rapid
  --> ra : ∀ (b i : ℕ), Rapid (al b i)
  refine le_trans ?_ (goer h.1.1 (fun u hu => by rw [hq_self _ hu]; exact base hb hr (h.1.2 e he) hu) (fun b => lc (NW b) (x b) (al b)) (fun b => lc (NW b) (x b) (be e b)) (fun b => lc (NW b) (x b) (rh e b))
    (fun _ => trial_lc (t_al _)) (fun _ => rapid_lc (r_be _ _)) (fun _ => rapid_lc (r_rh _ _)) (fun b u hu => by simp only [hq_lc (t_al _) hu, ip_lc (r_be _ _) hu.rapid, hq_al _ _ _ hu]) (fun b b4 => ?_) hu); swap
  --> b : ℕ;  b4 : b < 4
  --> ⊢ P4 b (lc (NW b) (x b) (al b)) ∧ P4 b (lc (NW b) (x b) (be e b)) ∧ P4 b (lc (NW b) (x b) (rh e b)) ∧ ∀ j < NBl, P4 b (bl b j)
  · have Z : P4 b fun _ => 0 := fun _ _ _ => by simp
    --> Z : P4 b fun x => 0
    have U {i} (hi : i < NU b) (d) : P4 b (pr (ui b i) d) := P4_pr ((h.2.1 b b4).1 i hi).1 ((h.2.1 b b4).1 i hi).2 _ _
    have B (j) (hj : j < NBl) : P4 b (bl b j) := fun k hk => by
      --> j : ℕ;  hj : j < NBl;  k : Fin 3;  hk : ↑k < 2  ⊢ Par k (b / 2 ^ ↑k) (bl b j)
      have X := (hb.2.1 j hj).2.2
      --> X : ∀ a < 2, ∀ p < 2, ftD (BlX j a p) = 1 ∧ fnD (BlX j a p) = 0 ∧ fpD (BlX j a p) = p ∧ faD (BlX j a p) = faD (BlZ j) ∧ fzD (BlX j a p) = fzD (BlX j a 0)
      have a := X 0 (by omega) (b%2) (by omega); have c := X 1 (by omega) (b/2) (by omega)
      --> hc : ∀ (b j : ℕ), ip (gf b j) u = c✝ b j
      --> hx : ∀ (b i : ℕ), ∑ j ∈ range (NG b), c✝ b j * Ww e b j i = x b i
      --> a : ftD (BlX j 0 (b % 2)) = 1 ∧ fnD (BlX j 0 (b % 2)) = 0 ∧ fpD (BlX j 0 (b % 2)) = b % 2 ∧ faD (BlX j 0 (b % 2)) = faD (BlZ j) ∧ fzD (BlX j 0 (b % 2)) = fzD (BlX j 0 0)
      --> c : ftD (BlX j 1 (b / 2)) = 1 ∧ fnD (BlX j 1 (b / 2)) = 0 ∧ fpD (BlX j 1 (b / 2)) = b / 2 ∧ faD (BlX j 1 (b / 2)) = faD (BlZ j) ∧ fzD (BlX j 1 (b / 2)) = fzD (BlX j 1 0)
      exact (P4_pr (by simp [Par1, a.1, a.2.2.1]) (by simp [Par1, c.1, c.2.2.1]) _ _ k hk).mul _
    refine ⟨.lc fun i _ => ?_, .lc fun i _ => ?_, .lc fun i hi => ?_, B⟩
    --> i : ℕ;  x✝ : i < NW b  ⊢ P4 b (al b i)
    · unfold al; split_ifs with g; /-> g : i < NU b  ⊢ P4 b (p0 (ui b i)) -/ exacts [U g _, Z]
    --> i : ℕ;  x✝ : i < NW b  ⊢ P4 b (be e b i)
    · unfold be; split_ifs with g; /-> g : i < NU b  ⊢ P4 b (HP e (ui b i)) -/ exacts [P4_HP (U g) _, Z]
    --> i : ℕ;  hi : i < NW b  ⊢ P4 b (rh e b i)
    unfold rh; split_ifs with g; exact P4_HP (U g) _
    --> g : ¬i < NU b  ⊢ P4 b fun x => -1 * gf b (i - NU b) x
    refine fun k hk => Par.mul ?_ _
    --> k : Fin 3;  hk : ↑k < 2  ⊢ Par k (b / 2 ^ ↑k) (gf b (i - NU b))
    unfold gf; split_ifs with g'; /-> g' : i - NU b < NBl  ⊢ Par k (b / 2 ^ ↑k) (bl b (i - NU b)) -/ exact B _ g' k hk
    --> g' : ¬i - NU b < NBl  ⊢ Par k (b / 2 ^ ↑k) (orb (BO b (i - NU b - NBl)))
    obtain ⟨a1, a2, -⟩ := (h.2.1 b b4).2 (i - NU b - NBl) (by unfold NW NG at hi; /-> hi : i < NU b + (NBl + NO b)  ⊢ i - NU b - NBl < NO b -/ omega)
    --> a1 : BO b (i - NU b - NBl) < MOrb;  a2 : OrIr (BO b (i - NU b - NBl)) % 4 = b
    intro y; rw [par_orb ho (a1.trans_le ho.2.1.1) k y, neg_one_pow_eq_pow_mod_two, neg_one_pow_eq_pow_mod_two (b / _)]; congr 2
    --> y : Space  ⊢ OrIr (BO b (i - NU b - NBl)) / 2 ^ ↑k % 2 = b / 2 ^ ↑k % 2
    fin_cases k <;> simp at hk ⊢ <;> omega
  --> ⊢ … ≤ ∑ b ∈ range 4, (2 * (ip (lc (NW b) (x b) (be e b)) u - ip (lc (NW b) (x b) (rh e b)) u) - (ip (lc (NW b) (x b) (be e b)) (lc (NW b) (x b) (al b)) + ip (lc (NW b) (x b) (rh e b)) (lc (NW b) (x b) (rh e b)) / Gam) - ∑ j ∈ range NBl, (ip (bl b j) u - ip (bl b j) (lc (NW b) (x b) (al b))) ^ 2)
  rw [S2, oblocks h]; refine sum_le_sum fun b bm => ?_
  --> b : ℕ;  bm : b ∈ range 4
  --> ⊢ ∑ j ∈ range (NO b), ∑ q ∈ range MOrb, Mend e (BO b j) q * (ip (orb (BO b j)) u * ip (orb q) u) ≤ … - …
  have b4 := mem_range.1 bm
  --> b4 : b < 4
  have Q : 0 ≤ quad (NG b) (fun j k => Qo e b j k) (c b) := h.2.2.2.1 e he b b4 (c b)
  simp only [Qo, quad_sub, quad_mm, hx, sub_nonneg] at Q
  --> Q : quad (NG b) (fun i j => if i < NBl ∨ j < NBl then 0 else Mend e (BO b (i - NBl)) (BO b (j - NBl))) (c b) ≤ quad (NG b) (fun i j => 2 * Ww e b i (NU b + j)) (c b) - ∑ x_1 ∈ range (NW b), x b x_1 * ∑ j ∈ range (NG b), c b j * Aw e b j x_1 - ∑ i ∈ range NBl, (∑ j ∈ range (NG b), c b j * Gx e b j i) * ∑ j ∈ range (NG b), c b j * Gx e b j i
  refine le_of_eq_of_le ?_ (Q.trans_eq ?_)
  --> ⊢ … = quad (NG b) (fun i j => if i < NBl ∨ j < NBl then 0 else Mend e (BO b (i - NBl)) (BO b (j - NBl))) (c b)
  · have z (f : ℕ → ℝ) (hf : ∀ j < NBl, f j = 0) : ∑ j ∈ range (NG b), f j = ∑ j ∈ range (NO b), f (NBl + j) := by
      rw [NG, sum_range_add, sum_eq_zero (by simpa), zero_add]
    rw [quad, z _ (by simp +contextual)]; refine sum_congr rfl fun j hj => ?_
    --> j : ℕ;  hj : j ∈ range (NO b)
    --> ⊢ … = ∑ j_1 ∈ range (NG b), (c b (NBl + j) * if NBl + j < NBl ∨ j_1 < NBl then 0 else Mend e (BO b (NBl + j - NBl)) (BO b (j_1 - NBl))) * c b j_1
    rw [z _ (by simp +contextual), oblocks h, sum_eq_single_of_mem b bm]
    --> ⊢ ∑ j_1 ∈ range (NO b), Mend e (BO b j) (BO b j_1) * (ip (orb (BO b j)) u * ip (orb (BO b j_1)) u) = ∑ j_1 ∈ range (NO b), (c b (NBl + j) * if NBl + j < NBl ∨ NBl + j_1 < NBl then 0 else Mend e (BO b (NBl + j - NBl)) (BO b (NBl + j_1 - NBl))) * c b (NBl + j_1)
    · sc; simp [← hc, gf]; /-> x✝ : x✝¹ ∈ range (NO b)  ⊢ Mend e (BO b j) (BO b x✝¹) * (ip (orb (BO b j)) u * ip (orb (BO b x✝¹)) u) = ip (orb (BO b j)) u * Mend e (BO b j) (BO b x✝¹) * ip (orb (BO b x✝¹)) u -/ ring
    --> ⊢ ∀ b_1 ∈ range 4, b_1 ≠ b → ∑ j_1 ∈ range (NO b_1), Mend e (BO b j) (BO b_1 j_1) * (ip (orb (BO b j)) u * ip (orb (BO b_1 j_1)) u) = 0
    intro d hd n; refine sum_eq_zero fun k hk => ?_
    --> d : ℕ;  hd : d ∈ range 4;  n : d ≠ b;  k : ℕ;  hk : k ∈ range (NO d)
    --> ⊢ Mend e (BO b j) (BO d k) * (ip (orb (BO b j)) u * ip (orb (BO d k)) u) = 0
    simp [Mend, ((h.2.1 b b4).2 j (mem_range.1 hj)).2.1, ((h.2.1 d (mem_range.1 hd)).2 k (mem_range.1 hk)).2.1, n.symm]
  --> ⊢ quad (NG b) (fun i j => 2 * Ww e b i (NU b + j)) (c b) - ∑ x_1 ∈ range (NW b), x b x_1 * ∑ j ∈ range (NG b), c b j * Aw e b j x_1 - ∑ i ∈ range NBl, (∑ j ∈ range (NG b), c b j * Gx e b j i) * ∑ j ∈ range (NG b), c b j * Gx e b j i = …
  refine congrArg₂ _ (congrArg₂ _ ?_ ?_) ?_
  --> ⊢ quad (NG b) (fun i j => 2 * Ww e b i (NU b + j)) (c b) = 2 * (ip (lc (NW b) (x b) (be e b)) u - ip (lc (NW b) (x b) (rh e b)) u)
  · simp only [ip_lc (r_be _ _) hu.rapid, ip_lc (r_rh _ _) hu.rapid, ← sum_sub_distrib]
    --> ⊢ … = 2 * ∑ x_1 ∈ range (NW b), (x b x_1 * ip (be e b x_1) u - x b x_1 * ip (rh e b x_1) u)
    rw [NW, sum_range_add, sum_eq_zero (by simp +contextual [be, rh]), zero_add, quad, sum_comm, mul_sum]; refine sum_congr rfl fun k _ => ?_
    --> k : ℕ;  x✝ : k ∈ range (NG b)
    --> ⊢ ∑ x ∈ range (NG b), c b x * (2 * Ww e b x (NU b + k)) * c b k = 2 * (x b (NU b + k) * ip (be e b (NU b + k)) u - x b (NU b + k) * ip (rh e b (NU b + k)) u)
    have a : ip (be e b (NU b + k)) u = 0 := by simp [be, ip]
    have d : ip (rh e b (NU b + k)) u = -c b k := by simp [rh, ← hc, ip, integral_neg]
    rw [a, d, ← mul_sub, ← hx, sum_mul, mul_sum]; sc; /-> x✝ : x✝¹ ∈ range (NG b)  ⊢ c b x✝¹ * (2 * Ww e b x✝¹ (NU b + k)) * c b k = 2 * (c b x✝¹ * Ww e b x✝¹ (NU b + k) * (0 - -c b k)) -/ ring
  --> ⊢ ∑ x_1 ∈ range (NW b), x b x_1 * ∑ j ∈ range (NG b), c b j * Aw e b j x_1 = ip (lc (NW b) (x b) (be e b)) (lc (NW b) (x b) (al b)) + ip (lc (NW b) (x b) (rh e b)) (lc (NW b) (x b) (rh e b)) / Gam
  · trans quad (NW b) (AA e b) (x b)
    --> ⊢ ∑ x_1 ∈ range (NW b), x b x_1 * ∑ j ∈ range (NG b), c b j * Aw e b j x_1 = quad (NW b) (AA e b) (x b)
    · rw [quad_tri _ (AA_c e b)]; refine sum_congr rfl fun i hi => ?_
      --> i : ℕ;  hi : i ∈ range (NW b)
      --> ⊢ x b i * ∑ j ∈ range (NG b), c b j * Aw e b j i = x b i * (2 * ∑ l ∈ range i, AA e b i l * x b l + AA e b i i * x b i)
      rw [mem_range] at hi; congr 1
      --> hi : i < NW b
      --> ⊢ ∑ j ∈ range (NG b), c b j * Aw e b j i = 2 * ∑ l ∈ range i, AA e b i l * x b l + AA e b i i * x b i
      simp only [← hx, mul_sum]; rw [sum_comm, ← sum_add_distrib]; refine sum_congr rfl fun j hj => ?_
      --> j : ℕ;  hj : j ∈ range (NG b)
      --> ⊢ c b j * Aw e b j i = ∑ x ∈ range i, 2 * (AA e b i x * (c b j * Ww e b j x)) + AA e b i i * (c b j * Ww e b j i)
      rw [Aw, if_pos ⟨mem_range.1 hj, hi⟩, At_eq hg he le_rfl hi, mul_add, mul_sum, mul_sum]; congr 1
      --> ⊢ ∑ i_1 ∈ range i, c b j * (2 * (At e b i i_1 * Ww e b j i_1)) = …
      · refine sum_congr rfl fun l hl => ?_; rw [At_eq hg he (mem_range.1 hl).le hi]; /-> l : ℕ;  hl : l ∈ range i  ⊢ c b j * (2 * (AA e b i l * Ww e b j l)) = 2 * (AA e b i l * (c b j * Ww e b j l)) -/ ring
      --> ⊢ c b j * (AA e b i i * Ww e b j i) = AA e b i i * (c b j * Ww e b j i)
      · ring
    --> ⊢ quad (NW b) (AA e b) (x b) = …
    beta_reduce
    rw [ip_lc (r_be _ _) (rapid_lc (ra _)), ip_lc (r_rh _ _) (rapid_lc (r_rh _ _))]
    --> ⊢ quad (NW b) (AA e b) (x b) = ∑ i ∈ range (NW b), x b i * ip (be e b i) (lc (NW b) (x b) (al b)) + (∑ i ∈ range (NW b), x b i * ip (rh e b i) (lc (NW b) (x b) (rh e b))) / Gam
    simp only [ip_lc' (ra _) (r_be _ _ _), ip_lc' (r_rh _ _) (r_rh _ _ _), mul_sum, sum_div, ← sum_add_distrib]; sc; sc; unfold AA; /-> x✝² : x✝³ ∈ range (NW b);  x✝ : x✝¹ ∈ range (NW b)  ⊢ x b x✝³ * (ip (be e b x✝³) (al b x✝¹) + ip (rh e b x✝³) (rh e b x✝¹) / Gam) * x b x✝¹ = x b x✝³ * (x b x✝¹ * ip (be e b x✝³) (al b x✝¹)) + x b x✝³ * (x b x✝¹ * ip (rh e b x✝³) (rh e b x✝¹)) / Gam -/ ring
  --> ⊢ ∑ i ∈ range NBl, (∑ j ∈ range (NG b), c b j * Gx e b j i) * ∑ j ∈ range (NG b), c b j * Gx e b j i = ∑ j ∈ range NBl, (ip (bl b j) u - ip (bl b j) (lc (NW b) (x b) (al b))) ^ 2
  · refine sum_congr rfl fun f hf => ?_
    --> f : ℕ;  hf : f ∈ range NBl
    --> ⊢ (∑ j ∈ range (NG b), c b j * Gx e b j f) * ∑ j ∈ range (NG b), c b j * Gx e b j f = (ip (bl b f) u - ip (bl b f) (lc (NW b) (x b) (al b))) ^ 2
    rw [mem_range] at hf; rw [← sq]; congr 1
    --> hf : f < NBl
    --> ⊢ ∑ j ∈ range (NG b), c b j * Gx e b j f = ip (bl b f) u - ip (bl b f) (lc (NW b) (x b) (al b))
    have g : gf b f = bl b f := if_pos hf
    simp only [Gx, mul_sub, sum_sub_distrib]; congr 1
    --> ⊢ (∑ x ∈ range (NG b), c b x * if x = f then 1 else 0) = ip (bl b f) u
    · simp [← g, hc, NG]; /-> ⊢ NBl + NO b ≤ f → 0 = c b f -/ omega
    --> ⊢ ∑ x ∈ range (NG b), c b x * ∑ i ∈ range (NU b), Ww e b x i * Gu b f i = ip (bl b f) (lc (NW b) (x b) (al b))
    rw [ip_lc' (ra _) (trial_bl _ _).rapid, NW, sum_range_add, sum_eq_zero (f := fun k => x b (NU b + k) * _) (by simp [al, ip]), add_zero]
    --> ⊢ … = ∑ x_1 ∈ range (NU b), x b x_1 * ip (bl b f) (al b x_1)
    simp only [mul_sum]; rw [sum_comm]; refine sum_congr rfl fun i hi => ?_
    --> i : ℕ;  hi : i ∈ range (NU b)
    --> ⊢ ∑ x ∈ range (NG b), c b x * (Ww e b x i * Gu b f i) = x b i * ip (bl b f) (al b i)
    simp only [Gu, al, mem_range.1 hi, if_true, Gg2, g, ← hx, sum_mul, mul_assoc]
theorem ovl (ho : Orb.Facts) (h : One.Facts) : psd MOrb fun p q => SpinOrbitals.δ p q - ∫ y, orb p y * orb q y := by
  refine psd_congr h.2.2.2.2.1 fun p hp q hq => ?_
  --> p : ℕ;  hp : p < MOrb;  q : ℕ;  hq : q < MOrb
  --> ⊢ (Dl p q - if OrIr p = OrIr q then Ggg (OrIr p % 4) (NBl + BOi p) (NBl + BOi q) else 0) = …
  congr 1; split_ifs with e
  --> e : OrIr p = OrIr q
  --> ⊢ Ggg (OrIr p % 4) (NBl + BOi p) (NBl + BOi q) = ∫ (y : Space), orb p y * orb q y
  · have := (h.2.2.1 q hq).2; rw [← e] at this; /-> this : BO (OrIr p % 4) (BOi q) = q -/ simp [Ggg_eq, gf, (h.2.2.1 p hp).2, this, ip]
  --> e : ¬OrIr p = OrIr q  ⊢ 0 = ∫ (y : Space), orb p y * orb q y
  · exact (orb_orth ho (hp.trans_le ho.2.1.1) (hq.trans_le ho.2.1.1) e).symm
end BH
end
end

-- Module Ineq
section
noncomputable section
namespace BH
open QM Finset Numerics
open Real hiding sqrt_le_sqrt
set_option maxHeartbeats 200000
abbrev SM := molecule 6 3 nuclei
theorem probe_eq (x) : probe x = ∑ i, pf (x i) := by simp [probe, pf, nuc, Zpos]
theorem slow_part {f : Space → ℝ} (h : Slow f) (i : Fin 6) : Slow fun x : Config 6 => f (x i) := by fun_prop
@[fun_prop] theorem slow_probe : Slow probe := by rw [funext probe_eq]; /-> ⊢ Slow fun x => ∑ i, pf (x i) -/ exact .sum _ fun i _ => slow_part trial_pf.slow i
theorem pot_ge (hr : Rad.Facts) (t : ℝ) : ∀ᵐ x : Config 6, Cons + ∑ i, (Vt t (x i) + Gam - ∑ a ∈ range 3, Heps a / 8 * (1 / ‖x i - nuc a‖^2)) + ∑ i, ∑ j ∈ Iio i, Wp ‖x i - x j‖ ≤ SM.potential x + t * probe x := by
  filter_upwards [ae_distinct, ae_all_iff.2 fun i : Fin 6 => ae_all_iff.2 fun a => ae_particle (volume.ae_ne (nuc a)) i] with x h1 h2
  --> x : Config 6;  h1 : ∀ (i j : Fin 6), i ≠ j → x i ≠ x j;  h2 : ∀ (i : Fin 6) (i_1 : ℕ), x i ≠ nuc i_1
  have c := sum_le_sum fun i (_ : i ∈ univ) => sum_le_sum fun j (hj : j ∈ Iio i) => rad0 hr (norm_sub_pos_iff.2 (h1 i j (mem_Iio.1 hj).ne'))
  --> c : ∑ i, ∑ i_1 < i, fam 0 ‖x i - x i_1‖ ≤ ∑ i, ∑ i_1 < i, 1 / ‖x i - x i_1‖
  have d := sum_le_sum fun i (_ : i ∈ univ) => sum_le_sum fun a (ha : a ∈ range 3) => rad4 hr (norm_sub_pos_iff.2 (h2 i a)) (mem_range.1 ha)
  --> d : ∑ i, ∑ i_1 ∈ range 3, (gs (GsN 4) (Vco i_1) (GsB 4) ‖x i - nuc i_1‖ - Heps i_1 / 8 * (1 / ‖x i - nuc i_1‖ ^ 2)) ≤ ∑ i, ∑ i_1 ∈ range 3, (gs (GsN 3) (fun j => GsC 3 j * Kq i_1 j) (GsB 3) ‖x i - nuc i_1‖ - Znuc i_1 / ‖x i - nuc i_1‖)
  have o : ∑ i, ∑ a ∈ range 3, gs (GsN 3) (fun j => GsC 3 j * Kq a j) (GsB 3) ‖x i - nuc a‖ - ∑ k ∈ range (GsN 3), GsC 3 k * (3 + (∑ a ∈ range 3, ∑ b ∈ range 3, Kq a k * exp (-|GsB 3 k| * (Zpos a - Zpos b)^2) * Kq b k) / 2) ≤ ∑ i, ∑ j ∈ Iio i, fam 3 ‖x i - x j‖ := by
    simp only [fam, gs, sum_comm (t := range (GsN 3)), ← sum_sub_distrib]
    --> ⊢ ∑ x_1 ∈ range (GsN 3), (∑ x_2, ∑ x_3 ∈ range 3, GsC 3 x_1 * Kq x_3 x_1 * rexp (-|GsB 3 x_1| * ‖x x_2 - nuc x_3‖ ^ 2) - GsC 3 x_1 * (3 + (∑ a ∈ range 3, ∑ b ∈ range 3, Kq a x_1 * rexp (-|GsB 3 x_1| * (Zpos a - Zpos b) ^ 2) * Kq b x_1) / 2)) ≤ ∑ y ∈ range (GsN 3), ∑ x_1, ∑ x_2 < x_1, GsC 3 y * rexp (-|GsB 3 y| * ‖x x_1 - x x_2‖ ^ 2)
    refine sum_le_sum fun k hk => ?_
    --> k : ℕ;  hk : k ∈ range (GsN 3)
    --> ⊢ ∑ x_1, ∑ x_2 ∈ range 3, GsC 3 k * Kq x_2 k * rexp (-|GsB 3 k| * ‖x x_1 - nuc x_2‖ ^ 2) - GsC 3 k * (3 + (∑ a ∈ range 3, ∑ b ∈ range 3, Kq a k * rexp (-|GsB 3 k| * (Zpos a - Zpos b) ^ 2) * Kq b k) / 2) ≤ ∑ x_1, ∑ x_2 < x_1, GsC 3 k * rexp (-|GsB 3 k| * ‖x x_1 - x x_2‖ ^ 2)
    simp only [mul_assoc (GsC _ _), ← mul_sum, ← mul_sub]
    --> ⊢ GsC 3 k * (∑ i, ∑ i_1 ∈ range 3, Kq i_1 k * rexp (-|GsB 3 k| * ‖x i - nuc i_1‖ ^ 2) - …) ≤ GsC 3 k * ∑ i, ∑ i_1 < i, rexp (-|GsB 3 k| * ‖x i - x i_1‖ ^ 2)
    refine mul_le_mul_of_nonneg_left (le_of_eq_of_le ?_ ((posKernel_gaussian (abs_nonneg _)).onsager x (range 3) (Kq · k) nuc)) (hr.1.2.2 k (mem_range.1 hk))
    --> ⊢ … - … = ∑ i, (∑ a ∈ range 3, Kq a k * rexp (-|GsB 3 k| * ‖x i - nuc a‖ ^ 2) - rexp (-|GsB 3 k| * ‖x i - x i‖ ^ 2) / 2) - (∑ a ∈ range 3, ∑ b ∈ range 3, Kq a k * rexp (-|GsB 3 k| * ‖nuc a - nuc b‖ ^ 2) * Kq b k) / 2
    have N (a b) : ‖nuc a - nuc b‖^2 = (Zpos a - Zpos b)^2 := by rw [nuc_sq]; /-> ⊢ (nuc a).ofLp 0 ^ 2 + (nuc a).ofLp 1 ^ 2 + ((nuc a).ofLp 2 - Zpos b) ^ 2 = (Zpos a - Zpos b) ^ 2 -/ simp [nuc]
    simp [N]; /-> ⊢ ∑ x_1, ∑ x_2 ∈ range 3, Kq x_2 k * rexp (-(|GsB 3 k| * ‖x x_1 - nuc x_2‖ ^ 2)) - (3 + (∑ x ∈ range 3, ∑ x_1 ∈ range 3, Kq x k * rexp (-(|GsB 3 k| * (Zpos x - Zpos x_1) ^ 2)) * Kq x_1 k) / 2) = ∑ x_1, ∑ x_2 ∈ range 3, Kq x_2 k * rexp (-(|GsB 3 k| * ‖x x_1 - nuc x_2‖ ^ 2)) - 6 * 2⁻¹ - (∑ x ∈ range 3, ∑ x_1 ∈ range 3, Kq x k * rexp (-(|GsB 3 k| * (Zpos x - Zpos x_1) ^ 2)) * Kq x_1 k) / 2 -/ ring
  have w : ∑ i : Fin 6, ∑ j ∈ Iio i, Wc0 = 15 * Wc0 := by simp [Fin.sum_univ_six]; /-> ⊢ Wc0 + 2 * Wc0 + 3 * Wc0 + 4 * Wc0 + 5 * Wc0 = 15 * Wc0 -/ ring
  have s (c : ℝ) : ∑ i : Fin 6, c = 6 * c := by simp
  simp only [sum_sub_distrib] at d
  --> d : ∑ x_1, ∑ x_2 ∈ range 3, gs (GsN 4) (Vco x_2) (GsB 4) ‖x x_1 - nuc x_2‖ - ∑ x_1, ∑ x_2 ∈ range 3, Heps x_2 / 8 * (1 / ‖x x_1 - nuc x_2‖ ^ 2) ≤ ∑ x_1, ∑ x_2 ∈ range 3, gs (GsN 3) (fun j => GsC 3 j * Kq x_2 j) (GsB 3) ‖x x_1 - nuc x_2‖ - ∑ x_1, ∑ x_2 ∈ range 3, Znuc x_2 / ‖x x_1 - nuc x_2‖
  simp only [pot_eq, probe_eq, Vt, V0, Wp, Cons, sum_add_distrib, sum_sub_distrib, ← mul_sum, w, s]; linarith
theorem ineq (hr : Rad.Facts) (ho : Orb.Facts) (hb : Blob.Facts) (hg : Gram.Facts) (h1 : One.Facts) (hz : Baz.Facts) (hs : Sos.Facts) :
    ∃ ℓ : (Config 6 → ℝ) → ℝ, (∀ (a b : ℝ) ψ φ, Rapid ψ → Rapid φ → ℓ (fun x => a * ψ x + b * φ x) = a * ℓ ψ + b * ℓ φ) ∧
    ∀ ψ, SM.IsState ψ → ℓ ψ ^ 2 ≤ 1 ∧ ∀ j < NCert, Cons + Csos j ≤ SM.energy ψ + Ct j * mean probe ψ + Clam j * ℓ ψ ^ 2 := by
  obtain ⟨ℓ, lin, H⟩ := exists_ell MOrb rapid_orb (ovl ho h1)
  --> ℓ : (Config 6 → ℝ) → ℝ
  --> lin : ∀ (a b : ℝ) (ψ φ : Config 6 → ℝ), Rapid ψ → Rapid φ → (ℓ fun x => a * ψ x + b * φ x) = a * ℓ ψ + b * ℓ φ
  refine ⟨ℓ, lin, fun ψ ⟨s1, s2, hP, hn⟩ => ?_⟩
  --> ψ : (Fin 6 → Space) → ℝ;  x✝ : SM.IsState ψ;  s1 : ContDiff ℝ (↑⊤) ψ;  s2 : HasCompactSupport ψ
  --> hP : SM.Allowed ψ;  hn : ∫ (x : Fin 6 → Space), ψ x ^ 2 = 1
  have hψ : Test ψ := ⟨s1, s2⟩
  obtain ⟨l1, m, e0, e1, e2⟩ := H ψ hP hψ.rapid hn
  --> l1 : ℓ ψ ^ 2 ≤ 1;  m : SO;  e0 : ns ((AL (ro m.a) six) m.Ψ) = ℓ ψ ^ 2
  --> e1 : ∀ p < MOrb, ∀ q < MOrb, g1 m p q = ∑ i, rdm₁ ψ i (orb p) (orb q)
  --> e2 : ∀ p < MOrb, ∀ q < MOrb, ∀ r < MOrb, ∀ s < MOrb, g2 m p q r s = ∑ i, ∑ j < i, ((rdm₂ ψ i j (fun y => orb p (y 0) * orb q (y 1)) fun y => orb r (y 0) * orb s (y 1)) + rdm₂ ψ j i (fun y => orb p (y 0) * orb q (y 1)) fun y => orb r (y 0) * orb s (y 1))
  refine ⟨l1, fun j hj => ?_⟩
  --> j : ℕ;  hj : j < NCert
  have P : Phi (g2 m) / 2 ≤ ∑ i, ∑ j ∈ Iio i, ∫ x, Wp ‖x i - x j‖ * ψ x^2 := by
    have : Phi (g2 m) = PhiH (∑ i, ∑ j ∈ Iio i, ((fun p q r s => rdm₂ ψ i j (PP p q) (PP r s)) + fun p q r s => rdm₂ ψ j i (PP p q) (PP r s))) := by
      show Phi _ = Phi _; unfold Phi; refine sum_congr rfl fun b hb => sum_congr rfl fun i hi => sum_congr rfl fun k hk => ?_
      --> b : ℕ;  hb : b ∈ range 16;  i : ℕ;  hi : i ∈ range (SelN b);  k : ℕ;  hk : k ∈ range (SelN b)
      --> ⊢ Wb b (max i k) (min i k) * bk (g2 m) b i k = Wb b (max i k) (min i k) * bk … b i k
      obtain ⟨a1, a2, -⟩ := blk hz (sels hz hb hi); obtain ⟨b1, b2, -⟩ := blk hz (sels hz hb hk)
      --> a1 : BkP (b % 8) i < MOrb;  a2 : BkQ (b % 8) i < MOrb;  b1 : BkP (b % 8) k < MOrb
      --> b2 : BkQ (b % 8) k < MOrb
      simp (disch := assumption) only [bk, e2, Finset.sum_apply, Pi.add_apply]; rfl
    simp only [this, map_sum, map_add, sum_div]; refine sum_le_sum fun i _ => sum_le_sum fun j hj => ?_
    --> hj✝ : j✝ < NCert;  i : Fin 6;  x✝ : i ∈ univ;  j : Fin 6;  hj : j ∈ Iio i
    --> ⊢ ((PhiH fun p q r s => rdm₂ ψ i j (PP p q) (PP r s)) + PhiH fun p q r s => rdm₂ ψ j i (PP p q) (PP r s)) / 2 ≤ …
    have a := baz_lift ho hz hr hψ (mem_Iio.1 hj).ne'; have b := baz_lift ho hz hr hψ (mem_Iio.1 hj).ne
    --> a : (PhiH fun p q r s => rdm₂ ψ i j (PP p q) (PP r s)) ≤ ∫ (x : Config 6), Wp ‖x i - x j‖ * ψ x ^ 2
    --> b : (PhiH fun p q r s => rdm₂ ψ j i (PP p q) (PP r s)) ≤ ∫ (x : Config 6), Wp ‖x j - x i‖ * ψ x ^ 2
    simp only [fun x : Config 6 => norm_sub_rev (x j) (x i)] at b; /-> b : (PhiH fun p q r s => rdm₂ ψ j i (PP p q) (PP r s)) ≤ ∫ (x : Config 6), Wp ‖x i - x j‖ * ψ x ^ 2 -/ linarith
  have K (e) (he : e < 2) : Cons + S2 (Mend e) (g1 m) + Phi (g2 m) / 2 ≤ SM.energy ψ + Tval e * mean probe ψ := by
    have O (i : Fin 6) : S2 (Mend e) (fun p q => rdm₁ ψ i (orb p) (orb q)) ≤ (∫ x, gradSqOf i ψ x) / 2 + ((∫ x, Vt (Tval e) (x i) * ψ x^2) + Gam - ∑ a ∈ range 3, Heps a / 8 * ∫ x, 1 / ‖x i - nuc a‖^2 * ψ x^2) := by
      have L : (Slice.one i).Lifts ψ (fun u => S2 (Mend e) fun p q => ip (orb p) u * ip (orb q) u) (S2 (Mend e) fun p q => (Slice.one i).rdm ψ (orb p) (orb q)) :=
        .sum _ fun p _ => .sum _ fun q _ => ((Slice.one i).lifts_overlaps hψ.rapid (rapid_orb p).weight (rapid_orb q).weight).const_mul _
      have A := L.le (((((lifts_gradSq (w := fun _ => 1) hψ i (by fun_prop)).const_mul Kin).div_const 2).add ((Slice.one i).lifts_mean hψ.rapid (slow_Vt (Tval e)).weight)).add (((Slice.one i).lifts_sq hψ.rapid).const_mul Gam)) fun x => by
        --> x : Config 6
        --> ⊢ (S2 (Mend e) fun p q => (ip (orb p) fun y => ψ ((Slice.one i).put x y)) * ip (orb q) fun y => ψ ((Slice.one i).put x y)) ≤ ((Kin * ∫ (y : Space), 1 * gradSq (fun y => ψ ((Slice.one i).put x y)) y) / 2 + ∫ (y : Space), Vt (Tval e) y * (fun y => ψ ((Slice.one i).put x y)) y ^ 2) + Gam * ∫ (y : Space), (fun y => ψ ((Slice.one i).put x y)) y ^ 2
        have T := ((Slice.one i).test hψ x).trial
        --> T : Trial fun y => ψ ((Slice.one i).put x y)
        refine (one hr ho hb hg h1 he T).trans_eq ?_
        --> ⊢ ((hq e … fun y => ψ ((Slice.one i).put x y)) + Gam * ip … fun y => ψ ((Slice.one i).put x y)) = ((Kin * ∫ (y : Space), 1 * gradSq … y) / 2 + ∫ (y : Space), Vt (Tval e) y * (fun y => ψ ((Slice.one i).put x y)) y ^ 2) + Gam * ∫ (y : Space), (fun y => ψ ((Slice.one i).put x y)) y ^ 2
        rw [hq_self _ T]; /-> ⊢ (((Kin * ∫ (x_1 : Space), gradSq … x_1) / 2 + ∫ (x_1 : Space), Vt (Tval e) x_1 * ψ ((Slice.one i).put x x_1) ^ 2) + …) = … -/ simp only [one_mul, ip, sq]
      --> A : (S2 (Mend e) fun p q => (Slice.one i).rdm ψ (orb p) (orb q)) ≤ ((Kin * ∫ (x : Config 6), 1 * gradSqOf i ψ x) / 2 + ∫ (x : Config 6), Vt (Tval e) ((Slice.one i).get x) * ψ x ^ 2) + Gam * ∫ (x : Config 6), ψ x ^ 2
      have D := sum_le_sum fun a (ha : a ∈ range 3) => mul_le_mul_of_nonneg_left (hardy_nucleus hψ i (nuc a)) (by linarith [(hr.1.2.1 a (mem_range.1 ha)).1] : 0 ≤ Heps a / 8)
      --> D : ∑ i_1 ∈ range 3, Heps i_1 / 8 * ∫ (x : Config 6), 1 / ‖x i - nuc i_1‖ ^ 2 * ψ x ^ 2 ≤ ∑ i_1 ∈ range 3, Heps i_1 / 8 * (4 * ∫ (x : Config 6), gradSqOf i ψ x)
      rw [← sum_mul, ← sum_div] at D
      --> D : … ≤ (∑ i ∈ range 3, Heps i) / 8 * …
      have g (x : Config 6) : (Slice.one i).get x = x i := rfl
      simp [hn, Kin, g] at A; /-> A : (S2 (Mend e) fun p q => rdm₁ ψ i (orb p) (orb q)) ≤ (((1 - ∑ a ∈ range 3, Heps a) * ∫ (x : Config 6), gradSqOf i ψ x) / 2 + ∫ (x : Config 6), Vt (Tval e) (x i) * ψ x ^ 2) + Gam -/ linarith
    have O' := sum_le_sum fun i (_ : i ∈ univ) => O i
    --> O' : (∑ i, S2 (Mend e) fun p q => rdm₁ ψ i (orb p) (orb q)) ≤ ∑ i, ((∫ (x : Config 6), gradSqOf i ψ x) / 2 + ((∫ (x : Fin 6 → Space), Vt (Tval e) (x i) * ψ x ^ 2) + Gam - ∑ a ∈ range 3, Heps a / 8 * ∫ (x : Fin 6 → Space), 1 / ‖x i - nuc a‖ ^ 2 * ψ x ^ 2))
    have G : S2 (Mend e) (g1 m) = ∑ i, S2 (Mend e) fun p q => rdm₁ ψ i (orb p) (orb q) := by
      unfold S2; rw [sum_comm (s := univ)]; refine sum_congr rfl fun p hp => ?_
      --> p : ℕ;  hp : p ∈ range MOrb
      --> ⊢ ∑ q ∈ range MOrb, Mend e p q * g1 m p q = ∑ x, ∑ q ∈ range MOrb, Mend e p q * (fun p q => rdm₁ ψ x (orb p) (orb q)) p q
      rw [sum_comm]; refine sum_congr rfl fun q hq => ?_
      --> q : ℕ;  hq : q ∈ range MOrb
      --> ⊢ Mend e p q * g1 m p q = ∑ x, Mend e p q * (fun p q => rdm₁ ψ x (orb p) (orb q)) p q
      rw [e1 p (mem_range.1 hp) q (mem_range.1 hq), mul_sum]
    have R : Rapid fun x => ψ x^2 := by fun_prop
    have i1 (i : Fin 6) : Integrable fun x => Vt (Tval e) (x i) * ψ x^2 := (R.slow_mul (slow_part (slow_Vt _) i)).integrable
    have i2 (i j : Fin 6) : Integrable fun x => Wp ‖x i - x j‖ * ψ x^2 := (R.slow_mul (((slow_gs _ _ _ (by fun_prop)).sub (slow_gs _ _ _ (by fun_prop))).add (.const _))).integrable
    have i3 (i : Fin 6) (a) : Integrable fun x => 1 / ‖x i - nuc a‖^2 * ψ x^2 := by fun_prop
    have i4 : Integrable fun x => SM.potential x * ψ x^2 := by fun_prop
    have i5 : Integrable fun x => probe x * ψ x^2 := by fun_prop
    have i6 (c : ℝ) : Integrable fun x => c * ψ x^2 := by fun_prop
    have i7 (i : Fin 6) := integrable_finsetSum (range 3) fun a _ => (i3 i a).const_mul (Heps a / 8)
    --> i7 : ∀ (i : Fin 6), Integrable (fun a => ∑ i_1 ∈ range 3, Heps i_1 / 8 * (1 / ‖a i - nuc i_1‖ ^ 2 * ψ a ^ 2)) volume
    have i8 (i) := ((i1 i).fun_add (i6 Gam)).sub' (i7 i)
    --> i8 : ∀ (i : Fin 6), Integrable (fun a => Vt (Tval e) (a i) * ψ a ^ 2 + Gam * ψ a ^ 2 - ∑ i_1 ∈ range 3, Heps i_1 / 8 * (1 / ‖a i - nuc i_1‖ ^ 2 * ψ a ^ 2)) volume
    have i9 (i) := integrable_finsetSum (Iio i) fun j _ => i2 i j
    --> i9 : ∀ (i : Fin 6), Integrable (fun a => ∑ i_1 < i, Wp ‖a i - a i_1‖ * ψ a ^ 2) volume
    have j1 := integrable_finsetSum univ fun i _ => i8 i
    --> j1 : Integrable (fun a => ∑ i, (Vt (Tval e) (a i) * ψ a ^ 2 + Gam * ψ a ^ 2 - ∑ i_1 ∈ range 3, Heps i_1 / 8 * (1 / ‖a i - nuc i_1‖ ^ 2 * ψ a ^ 2))) volume
    have j2 := integrable_finsetSum univ fun i _ => i9 i
    --> j2 : Integrable (fun a => ∑ i, ∑ i_1 < i, Wp ‖a i - a i_1‖ * ψ a ^ 2) volume
    have B := integral_mono_ae (((i6 Cons).fun_add j1).fun_add j2) (i4.fun_add (i5.const_mul (Tval e))) (by
      --> ⊢ (fun i => Cons * ψ i ^ 2 + ∑ i_1, (Vt (Tval e) (i i_1) * ψ i ^ 2 + Gam * ψ i ^ 2 - ∑ i_2 ∈ range 3, Heps i_2 / 8 * (1 / ‖i i_1 - nuc i_2‖ ^ 2 * ψ i ^ 2)) + ∑ i_1, ∑ i_2 < i_1, Wp ‖i i_1 - i i_2‖ * ψ i ^ 2) ≤ᵐ[volume] fun i => SM.potential i * ψ i ^ 2 + Tval e * (probe i * ψ i ^ 2)
      filter_upwards [pot_ge hr (Tval e)] with x hx
      --> x : Fin 6 → Space
      --> hx : Cons + ∑ i, (Vt (Tval e) (x i) + Gam - ∑ a ∈ range 3, Heps a / 8 * (1 / ‖x i - nuc a‖ ^ 2)) + ∑ i, ∑ j < i, Wp ‖x i - x j‖ ≤ SM.potential x + Tval e * probe x
      --> ⊢ Cons * ψ x ^ 2 + ∑ i, (Vt (Tval e) (x i) * ψ x ^ 2 + Gam * ψ x ^ 2 - ∑ i_1 ∈ range 3, Heps i_1 / 8 * (1 / ‖x i - nuc i_1‖ ^ 2 * ψ x ^ 2)) + ∑ i, ∑ i_1 < i, Wp ‖x i - x i_1‖ * ψ x ^ 2 ≤ SM.potential x * ψ x ^ 2 + Tval e * (probe x * ψ x ^ 2)
      simpa only [add_mul, sub_mul, sum_mul, mul_assoc] using mul_le_mul_of_nonneg_right hx (sq_nonneg (ψ x)))
    --> B : ∫ (x : Fin 6 → Space), Cons * ψ x ^ 2 + ∑ i, (Vt (Tval e) (x i) * ψ x ^ 2 + Gam * ψ x ^ 2 - ∑ i_1 ∈ range 3, Heps i_1 / 8 * (1 / ‖x i - nuc i_1‖ ^ 2 * ψ x ^ 2)) + ∑ i, ∑ i_1 < i, Wp ‖x i - x i_1‖ * ψ x ^ 2 ≤ ∫ (x : Fin 6 → Space), SM.potential x * ψ x ^ 2 + Tval e * (probe x * ψ x ^ 2)
    rw [integral_add ((i6 Cons).fun_add j1) j2, integral_add (i6 _) j1, integral_add i4 (i5.const_mul _), integral_finsetSum _ fun i _ => i8 i, integral_finsetSum _ fun i _ => i9 i] at B
    --> B : ((∫ (a : Fin 6 → Space), Cons * ψ a ^ 2) + ∑ i, ∫ (a : Fin 6 → Space), Vt (Tval e) (a i) * ψ a ^ 2 + Gam * ψ a ^ 2 - ∑ i_1 ∈ range 3, Heps i_1 / 8 * (1 / ‖a i - nuc i_1‖ ^ 2 * ψ a ^ 2)) + ∑ i, ∫ (a : Fin 6 → Space), ∑ i_1 < i, Wp ‖a i - a i_1‖ * ψ a ^ 2 ≤ (∫ (a : Fin 6 → Space), SM.potential a * ψ a ^ 2) + ∫ (a : Fin 6 → Space), Tval e * (probe a * ψ a ^ 2)
    simp only [fun i => integral_sub ((i1 i).fun_add (i6 Gam)) (i7 i), fun i => integral_add (i1 i) (i6 Gam), fun i => integral_finsetSum (Iio i) fun j _ => i2 i j, fun i => integral_finsetSum (range 3) fun a _ => (i3 i a).const_mul (Heps a / 8), integral_const_mul, hn, mul_one] at B
    --> B : Cons + ∑ x, ((∫ (a : Fin 6 → Space), Vt (Tval e) (a x) * ψ a ^ 2) + Gam - ∑ x_1 ∈ range 3, Heps x_1 / 8 * ∫ (a : Fin 6 → Space), 1 / ‖a x - nuc x_1‖ ^ 2 * ψ a ^ 2) + ∑ x, ∑ i < x, ∫ (a : Fin 6 → Space), Wp ‖a x - a i‖ * ψ a ^ 2 ≤ … + Tval e * ∫ (a : Fin 6 → Space), probe a * ψ a ^ 2
    rw [sum_add_distrib] at O'
    --> O' : … ≤ ∑ x, (∫ (x_1 : Config 6), gradSqOf x ψ x_1) / 2 + ∑ x, ((∫ (x_1 : Fin 6 → Space), Vt (Tval e) (x_1 x) * ψ x_1 ^ 2) + Gam - ∑ a ∈ range 3, Heps a / 8 * ∫ (x_1 : Fin 6 → Space), 1 / ‖x_1 x - nuc a‖ ^ 2 * ψ x_1 ^ 2)
    rw [energy_eq (by fun_prop) hψ.trial, mean]; simp only [show ∀ i, SM.mass i = 1 from fun _ => rfl, mul_one]; /-> ⊢ … ≤ (∑ x, (∫ (x_1 : Config 6), gradSqOf x ψ x_1) / 2 + ∫ (x : Fin 6 → Space), SM.potential x * ψ x ^ 2) + Tval e * ∫ (x : Fin 6 → Space), probe x * ψ x ^ 2 -/ linarith
  have S := sos m ho hz hs hj; rw [e0] at S
  --> S : Csos j ≤ (1 - Ctilt j) * S2 (Mend 0) (g1 m) + Ctilt j * S2 (Mend 1) (g1 m) + Phi (g2 m) / 2 + Clam j * ℓ ψ ^ 2
  obtain ⟨-, -, t0, t1, -⟩ := hs.2.1 j hj
  --> t0 : 0 ≤ Ctilt j;  t1 : Ctilt j ≤ 1
  unfold Ct; /-> ⊢ Cons + Csos j ≤ SM.energy ψ + ((1 - Ctilt j) * Tval 0 + Ctilt j * Tval 1) * mean probe ψ + Clam j * ℓ ψ ^ 2 -/ linarith [mul_le_mul_of_nonneg_left (K 0 (by omega)) (sub_nonneg.2 t1), mul_le_mul_of_nonneg_left (K 1 (by omega)) t0]
end BH
end
end

-- Module Upper
def Upper.Facts : Prop :=
  (∀ «k» : ℕ, «k» < (Numerics.«NDet») → (∀ «i» : ℕ, «i» < (6 : ℕ) → (((Numerics.«MOrb») ≤ (Numerics.«Det» «k» «i»)) ∧ ((Numerics.«Det» «k» «i») < (Numerics.«NOrb»))))) ∧
  (∀ «a» : ℕ, «a» < (Numerics.«NOrb») → ((«a» < (Numerics.«MOrb»)) ∨ (((Numerics.«OrL» «a») < (Numerics.«TrM» (Numerics.«OrIr» «a»))) ∧ (∀ «b» : ℕ, «b» < (Numerics.«NOrb») → ((«b» < (Numerics.«MOrb»)) ∨ (((Numerics.«OrIr» «a») ≠ (Numerics.«OrIr» «b»)) ∨ (((Numerics.«OrL» «a») ≠ (Numerics.«OrL» «b»)) ∨ («a» = «b»)))))))) ∧
  (∀ «b» : ℕ, «b» < (8 : ℕ) → (∀ «i» : ℕ, «i» < (Numerics.«TrM» «b») → ((0 : ℝ) < (Numerics.«TrW» «b» «i» «i»)))) ∧
  (((∑ «p» ∈ Finset.range (36 : ℕ), ((Numerics.«qm_perm_sign» (6 : ℕ) (3 : ℕ) «p») * (∑ «k» ∈ Finset.range (Numerics.«NDet»), (∑ «l» ∈ Finset.range (Numerics.«NDet»), (Numerics.«Dterm» «p» «k» «l»)))))) < (0 : ℝ)) ∧
  True
section
set_option maxHeartbeats 200000
noncomputable section
namespace BH
open QM Finset Numerics
open Real hiding sqrt_le_sqrt
def vU (y : Space) : ℝ := ∑ a ∈ range 3, -Znuc a / Ukap * fam 0 ‖y - nuc a‖
theorem w_vU : Weight vU := by unfold vU fam; /-> ⊢ Weight fun y => ∑ a ∈ range 3, -Znuc a / Ukap * gs (GsN 0) (GsC 0) (GsB 0) ‖y - nuc a‖ -/ fun_prop
def SU : Particles 6 := ⟨fun _ => 1, fun x => Ucon + ∑ i, vU (x i) + ∑ i, ∑ j ∈ Iio i, fam 2 ‖x i - x j‖ / Ukap, Pauli 3⟩
theorem tbU : TwoBody SU.potential Ucon vU fun y z => fam 2 ‖y - z‖ / Ukap := ⟨fun _ => rfl, fun y z => by rw [norm_sub_rev], w_vU, by intros; unfold fam; /-> n✝ : ℕ;  i✝ j✝ : Fin n✝  ⊢ Weight fun x => gs (GsN 2) (GsC 2) (GsB 2) ‖x i✝ - x j✝‖ / Ukap -/ fun_prop⟩
theorem Hpr_eq (m t n s) : Hpr m t n s = form₁ vU (p0 (PrId m t)) (p0 (PrId n s)) := by
  have K := kin_pr (PrId m t) (trial_pr (PrId n s) fun _ => 0)
  --> K : form₁ (fun x => 0) (p0 (PrId m t)) (pr (PrId n s) fun x => 0) = -(1 / 2) * ∑ a ∈ range 3, ∫ (x : Space), pr (PrId m t) (dl a) x * pr (PrId n s) (fun x => 0) x
  rw [form₁_eq (by fun_prop) (trial_pr _ _) (trial_pr _ _)] at K
  --> K : ∑ k, (∫ (x : Space), pd (unit k) (pr (PrId m t) fun x => 0) x * pd (unit k) (pr (PrId n s) fun x => 0) x) / 2 + ∫ (x : Space), 0 * (pr (PrId m t) (fun x => 0) x * pr (PrId n s) (fun x => 0) x) = …
  simp only [zero_mul, integral_zero, add_zero] at K
  --> K : ∑ k, (∫ (x : Space), pd (unit k) (pr (PrId m t) fun x => 0) x * pd (unit k) (pr (PrId n s) fun x => 0) x) / 2 = -(1 / 2) * ∑ a ∈ range 3, ∫ (x : Space), pr (PrId m t) (dl a) x * pr (PrId n s) (fun x => 0) x
  rw [form₁_eq w_vU (trial_pr _ _) (trial_pr _ _), K, Hpr]; congr 1
  --> ⊢ -(1 / 2) * ∑ a ∈ range 3, ∏ k ∈ range 3, Ov1 (PrId m t k) (if k = a then 1 else 0) (PrId n s k) 0 = -(1 / 2) * ∑ a ∈ range 3, ∫ (x : Space), pr (PrId m t) (dl a) x * pr (PrId n s) (fun x => 0) x
  · simp only [pr_ov, dl]
  --> ⊢ ∑ a ∈ range 3, ∑ j ∈ range (GsN 0), -Znuc a / Ukap * (GsC 0 j * ∏ k ∈ range 3, Wg1 (PrId m t k) (PrId n s k) 0 |GsB 0 j| (if k = 2 then Zpos a else 0)) = ∫ (x : Space), vU x * (pr (PrId m t) (fun x => 0) x * pr (PrId n s) (fun x => 0) x)
  simp only [vU, fam, gs, mul_sum, sum_mul, mul_assoc]
  --> ⊢ … = ∫ (x : Space), ∑ x_1 ∈ range 3, ∑ x_2 ∈ range (GsN 0), -Znuc x_1 / Ukap * (GsC 0 x_2 * (rexp (-|GsB 0 x_2| * ‖x - nuc x_1‖ ^ 2) * …))
  simp (disch := intros; fun_prop (disch := positivity)) only [integral_finsetSum, integral_const_mul]
  --> ⊢ … = ∑ x ∈ range 3, ∑ x_1 ∈ range (GsN 0), -Znuc x / Ukap * (GsC 0 x_1 * ∫ (a : Space), rexp (-|GsB 0 x_1| * ‖a - nuc x‖ ^ 2) * (pr (PrId m t) (fun x => 0) a * pr (PrId n s) (fun x => 0) a))
  refine sum_congr rfl fun a _ => sum_congr rfl fun j _ => ?_
  --> a : ℕ;  x✝¹ : a ∈ range 3;  j : ℕ;  x✝ : j ∈ range (GsN 0)
  --> ⊢ … = -Znuc a / Ukap * (GsC 0 j * ∫ (a_1 : Space), rexp (-|GsB 0 j| * ‖a_1 - nuc a‖ ^ 2) * (pr (PrId m t) (fun x => 0) a_1 * pr (PrId n s) (fun x => 0) a_1))
  congr 2; simp only [Wg1_eq _ _ _ _ (abs_nonneg _)]
  --> ⊢ ∏ x ∈ range 3, ∫ (x_1 : ℝ), u1 (PrId m t x) 0 x_1 * u1 (PrId n s x) 0 x_1 * rexp (-|GsB 0 j| * (x_1 - if x = 2 then Zpos a else 0) ^ 2) = …
  rw [← pr_w _ (fun _ => 0) _ (fun _ => 0)]; congr! 2
  --> x✝ : Space
  --> ⊢ pr (PrId m t) (fun x => 0) x✝ * pr (PrId n s) (fun x => 0) x✝ * ∏ k, rexp (-|GsB 0 j| * (x✝.ofLp k - if ↑k = 2 then Zpos a else 0) ^ 2) = rexp (-|GsB 0 j| * ‖x✝ - nuc a‖ ^ 2) * (pr (PrId m t) (fun x => 0) x✝ * pr (PrId n s) (fun x => 0) x✝)
  rw [HermiteGaussian.exp_norm_sq, mul_comm]; /-> ⊢ (∏ k, …) * … = (∏ k, rexp (-|GsB 0 j| * (x✝ - nuc a).ofLp k ^ 2)) * (pr (PrId m t) (fun x => 0) x✝ * pr (PrId n s) (fun x => 0) x✝) -/ simp [Fin.prod_univ_three, nuc]
theorem HorbL_eq (a b) : HorbL a b = form₁ vU (orb a) (orb b) := by
  refine (memo fun h => if_pos h).trans ?_
  --> ⊢ Horb a b = form₁ vU (orb a) (orb b)
  unfold orb; rw [form₁_sum_sum w_vU _ _ _ _ (by intros; fun_prop) (by intros; fun_prop)]; sc; sc; congr 2
  --> x✝² : x✝³ ∈ range (Olen a);  x✝ : x✝¹ ∈ range (Olen b)
  --> ⊢ (if PrIr (Ost a + x✝³) = PrIr (Ost b + x✝¹) ∧ 8 ≤ PrIr (Ost a + x✝³) then HprimT (Ost a + x✝³) (Ost b + x✝¹) else Hprim (Ost a + x✝³) (Ost b + x✝¹)) = form₁ vU (prim (Ost a + x✝³)) (prim (Ost b + x✝¹))
  refine (memo fun h => if_pos h).trans ?_
  --> ⊢ Hprim (Ost a + x✝³) (Ost b + x✝¹) = form₁ vU (prim (Ost a + x✝³)) (prim (Ost b + x✝¹))
  unfold prim; rw [form₁_sum_sum w_vU _ _ _ _ (by intros; fun_prop) (by intros; fun_prop)]; /-> ⊢ Hprim (Ost a + x✝³) (Ost b + x✝¹) = ∑ i ∈ range (XyN (PrF (Ost a + x✝³))), ∑ j ∈ range (XyN (PrF (Ost b + x✝¹))), XyC (PrF (Ost a + x✝³)) i * form₁ vU (p0 (PrId (Ost a + x✝³) i)) (p0 (PrId (Ost b + x✝¹) j)) * XyC (PrF (Ost b + x✝¹)) j -/ simp only [Hprim, Hpr_eq]
variable (ho : Orb.Facts) (h : Upper.Facts)
include ho h
theorem tr_on {a b} (ha : MOrb ≤ a ∧ a < NOrb) (hb : MOrb ≤ b ∧ b < NOrb) : ∫ x, orb a x * orb b x = if a = b then 1 else 0 := by
  by_cases e : OrIr a = OrIr b; swap
  --> e : ¬OrIr a = OrIr b
  · rw [orb_orth ho ha.2 hb.2 e, if_neg (by rintro rfl; /-> hb : MOrb ≤ a ∧ a < NOrb;  e : ¬OrIr a = OrIr a  ⊢ False -/ exact e rfl)]
  --> e : OrIr a = OrIr b
  have O := orbitals_of_gramSchmidt (M := TrN (OrIr a)) (n := TrM (OrIr a)) (b := fun p => prim (TrS (OrIr a) + p)) (U := TrU (OrIr a)) (fun _ _ => trial_prim _) (TrO (OrIr a)) (TrC (OrIr a)) (TrW (OrIr a))
    (by intro p hp q hq; simp [TrO, hp, hq, PrS_eq]) (by intros; rw [TrW, TrG]) (by intros; rw [TrU]) (h.2.2.1 _ (ho.1 a ha.2).1)
  --> O : Orbitals (TrM (OrIr a)) (combine (TrN (OrIr a)) (fun p => prim (TrS (OrIr a) + p)) (TrU (OrIr a)))
  have A := (h.2.1 a ha.2).resolve_left (by omega); have B := (h.2.1 b hb.2).resolve_left (by omega)
  --> A : OrL a < TrM (OrIr a) ∧ ∀ b < NOrb, b < MOrb ∨ OrIr a ≠ OrIr b ∨ OrL a ≠ OrL b ∨ a = b
  --> B : OrL b < TrM (OrIr b) ∧ ∀ b_1 < NOrb, b_1 < MOrb ∨ OrIr b ≠ OrIr b_1 ∨ OrL b ≠ OrL b_1 ∨ b = b_1
  have := O.overlap _ A.1 (OrL b) (e ▸ B.1)
  --> this : ∫ (y : Space), combine (TrN (OrIr a)) (fun p => prim (TrS (OrIr a) + p)) (TrU (OrIr a)) (OrL a) y * combine (TrN (OrIr a)) (fun p => prim (TrS (OrIr a) + p)) (TrU (OrIr a)) (OrL b) y = if OrL a = OrL b then 1 else 0
  simp only [orb, Olen, Oco, Ost, not_lt.2 ha.1, not_lt.2 hb.1, if_false, ← e]
  --> ⊢ ∫ (x : Space), (∑ x_1 ∈ range (TrN (OrIr a)), TrU (OrIr a) (OrL a) x_1 * prim (TrS (OrIr a) + x_1) x) * ∑ x_1 ∈ range (TrN (OrIr a)), TrU (OrIr a) (OrL b) x_1 * prim (TrS (OrIr a) + x_1) x = if a = b then 1 else 0
  refine this.trans (if_congr ?_ rfl rfl)
  --> ⊢ OrL a = OrL b ↔ a = b
  have := A.2 b hb.2; /-> this : b < MOrb ∨ OrIr a ≠ OrIr b ∨ OrL a ≠ OrL b ∨ a = b -/ grind
theorem upper (hr : Rad.Facts) : (molecule 6 3 nuclei).groundEnergy < Eup := by
  by_contra! H
  --> H : Eup ≤ (molecule 6 3 nuclei).groundEnergy  ⊢ False
  have ep := hr.1.1
  --> ep : 0 < Ueps
  have kp : 0 < Ukap := by unfold Ukap; /-> ⊢ 0 < 1 + 40 * Ueps -/ positivity
  have W := tbU.weight
  --> W : Weight SU.potential
  have L : AtLeast SU 0 := by
    intro ψ hψ hP
    --> ψ : (Fin 6 → Space) → ℝ;  hψ : Test ψ;  hP : SU.Allowed ψ
    --> ⊢ 0 * ∫ (x : Fin 6 → Space), ψ x ^ 2 ≤ SU.energy ψ
    have a := (regular_molecule 6 3 nuclei).le_groundEnergy_iff.1 H ψ hψ hP
    --> a : Eup * ∫ (x : Fin 6 → Space), ψ x ^ 2 ≤ (molecule 6 3 nuclei).energy ψ
    rw [energy_eq (by fun_prop) hψ.trial] at a; rw [energy_eq W hψ.trial]
    --> a : … ≤ ∑ i, (∫ (x : Config 6), gradSqOf i ψ x) / (2 * (molecule 6 3 nuclei).mass i) + ∫ (x : Fin 6 → Space), (molecule 6 3 nuclei).potential x * ψ x ^ 2
    --> ⊢ 0 * ∫ (x : Fin 6 → Space), ψ x ^ 2 ≤ ∑ i, (∫ (x : Config 6), gradSqOf i ψ x) / (2 * SU.mass i) + ∫ (x : Fin 6 → Space), SU.potential x * ψ x ^ 2
    have b : ∫ x, (molecule 6 3 nuclei).potential x * ψ x^2 ≤ ∫ x, Ukap * (SU.potential x * ψ x^2) + Eup * ψ x^2 + Ueps * ∑ i, ∑ j ∈ Iio i, 1 / ‖x i - x j‖^2 * ψ x^2 := by
      refine integral_mono_ae (by fun_prop) (by fun_prop) ?_
      --> ⊢ (fun x => …) ≤ᵐ[volume] fun x => …
      filter_upwards [ae_distinct, ae_all_iff.2 fun i : Fin 6 => ae_all_iff.2 fun a => ae_particle (volume.ae_ne (nuc a)) i] with x h1 h2
      --> x : Fin 6 → Space;  h1 : ∀ (i j : Fin 6), i ≠ j → x i ≠ x j
      --> h2 : ∀ (i : Fin 6) (i_1 : ℕ), x i ≠ nuc i_1
      --> ⊢ (molecule 6 3 nuclei).potential x * ψ x ^ 2 ≤ Ukap * (SU.potential x * ψ x ^ 2) + Eup * ψ x ^ 2 + Ueps * ∑ i, ∑ j < i, 1 / ‖x i - x j‖ ^ 2 * ψ x ^ 2
      simp only [← sum_mul, ← mul_assoc, ← add_mul]; gcongr
      --> ⊢ (molecule 6 3 nuclei).potential x ≤ Ukap * SU.potential x + Eup + Ueps * ∑ i, ∑ i_1 < i, 1 / ‖x i - x i_1‖ ^ 2
      have c := sum_le_sum fun i (_ : i ∈ univ) => sum_le_sum fun j (hj : j ∈ Iio i) => rad3 hr (norm_sub_pos_iff.2 (h1 i j (mem_Iio.1 hj).ne'))
      --> c : ∑ i, ∑ i_1 < i, 1 / ‖x i - x i_1‖ ≤ ∑ i, ∑ i_1 < i, (fam 2 ‖x i - x i_1‖ + Ueps * (1 / ‖x i - x i_1‖ ^ 2))
      have d := sum_le_sum fun i (_ : i ∈ univ) => sum_le_sum fun a (_ : a ∈ range 3) => mul_le_mul_of_nonneg_left (rad0 hr (norm_sub_pos_iff.2 (h2 i a))) (by unfold Znuc; positivity : 0 ≤ Znuc a)
      --> d : ∑ i, ∑ i_1 ∈ range 3, Znuc i_1 * fam 0 ‖x i - nuc i_1‖ ≤ ∑ i, ∑ i_1 ∈ range 3, Znuc i_1 * (1 / ‖x i - nuc i_1‖)
      simp only [sum_add_distrib, ← mul_sum] at c; simp only [mul_one_div] at d
      --> c : ∑ i, ∑ i_1 < i, 1 / ‖x i - x i_1‖ ≤ ∑ x_1, ∑ x_2 < x_1, fam 2 ‖x x_1 - x x_2‖ + Ueps * ∑ i, ∑ i_1 < i, 1 / ‖x i - x i_1‖ ^ 2
      --> d : ∑ i, ∑ i_1 ∈ range 3, Znuc i_1 * fam 0 ‖x i - nuc i_1‖ ≤ ∑ x_1, ∑ x_2 ∈ range 3, Znuc x_2 / ‖x x_1 - nuc x_2‖
      simp only [pot_eq, SU, Ucon, vU, div_mul_eq_mul_div, ← sum_div, ← add_div, neg_mul, sum_neg_distrib]
      --> ⊢ 8.5 / 2.507 - ∑ i, ∑ a ∈ range 3, Znuc a / ‖x i - nuc a‖ + ∑ i, ∑ j < i, 1 / ‖x i - x j‖ ≤ Ukap * ((8.5 / 2.507 - Eup + -∑ x_1, ∑ x_2 ∈ range 3, Znuc x_2 * fam 0 ‖x x_1 - nuc x_2‖ + ∑ i, ∑ i_1 < i, fam 2 ‖x i - x i_1‖) / Ukap) + Eup + …
      rw [mul_div_cancel₀ _ kp.ne']; /-> ⊢ … ≤ … + ∑ i, ∑ i_1 < i, fam 2 ‖x i - x i_1‖ + Eup + … -/ linarith
    have c : ∑ i, ∑ j ∈ Iio i, ∫ x, 1 / ‖x i - x j‖^2 * ψ x^2 ≤ 20 * ∑ i, ∫ x, gradSqOf i ψ x := by
      rw [mul_sum]; refine sum_le_sum fun i _ => (sum_le_sum fun j hj => hardy_pair hψ (mem_Iio.1 hj).ne').trans ?_
      --> i : Fin 6;  x✝ : i ∈ univ
      --> ⊢ ∑ i_1 < i, 4 * ∫ (x : Config 6), gradSqOf i ψ x ≤ 20 * ∫ (x : Config 6), gradSqOf i ψ x
      have : 0 ≤ ∫ x, gradSqOf i ψ x := integral_nonneg fun _ => by unfold gradSqOf; /-> x✝ : Config 6  ⊢ 0 x✝ ≤ ∑ k, pd (unitOf i k) ψ x✝ ^ 2 -/ positivity
      have : (i.1:ℝ) ≤ 5 := by exact_mod_cast Nat.le_of_lt_succ i.2
      simp; /-> ⊢ ↑↑i * (4 * ∫ (x : Config 6), gradSqOf i ψ x) ≤ 20 * ∫ (x : Config 6), gradSqOf i ψ x -/ nlinarith
    revert b; isplit; intro b
    --> b : … ≤ ((Ukap * ∫ (a : Fin 6 → Space), SU.potential a * ψ a ^ 2) + Eup * ∫ (a : Fin 6 → Space), ψ a ^ 2) + Ueps * ∑ x, ∑ i < x, ∫ (a : Fin 6 → Space), 1 / ‖a x - a i‖ ^ 2 * ψ a ^ 2
    --> ⊢ 0 * ∫ (a : Fin 6 → Space), ψ a ^ 2 ≤ … + ∫ (a : Fin 6 → Space), SU.potential a * ψ a ^ 2
    simp only [show ∀ i, SU.mass i = 1 from fun _ => rfl, show ∀ i, (molecule 6 3 nuclei).mass i = 1 from fun _ => rfl, ← sum_div] at a ⊢
    --> a : … ≤ (∑ i, ∫ (x : Config 6), gradSqOf i ψ x) / (2 * 1) + …
    --> ⊢ 0 * ∫ (a : Fin 6 → Space), ψ a ^ 2 ≤ (∑ i, ∫ (x : Config 6), gradSqOf i ψ x) / (2 * 1) + …
    rw [zero_mul]; apply nonneg_of_mul_nonneg_right _ kp
    --> ⊢ 0 ≤ Ukap * (… + …)
    have := mul_le_mul_of_nonneg_left c ep.le
    --> this : Ueps * ∑ i, ∑ j < i, ∫ (x : Fin 6 → Space), 1 / ‖x i - x j‖ ^ 2 * ψ x ^ 2 ≤ Ueps * (20 * ∑ i, ∫ (x : Config 6), gradSqOf i ψ x)
    unfold Ukap at b ⊢; /-> b : … ≤ (((1 + 40 * Ueps) * …) + …) + …  ⊢ 0 ≤ (1 + 40 * Ueps) * … -/ linarith
  let f : Config 6 → ℝ := fun x => ∑ k ∈ range NDet, DetC k * ∏ i : Fin 6, orb (Det k i) (x i)
  have T (o : Fin 6 → ℕ) : Trial fun x : Config 6 => ∏ i, orb (o i) (x i) := .prod fun _ => trial_orb _
  have hf : Trial f := .sum _ fun _ _ => (T _).const_mul _
  have := L.admits W ((smoothable_pauli 3).admits (trial_antisym 3 hf) (pauli_antisym 3 f))
  --> this : 0 * ∫ (x : Config 6), antisym 3 f x ^ 2 ≤ SU.energy (antisym 3 f)
  rw [← form_self, form_antisym W (fun _ _ => rfl) (fun p x => by
    --> this : 0 * ∫ (x : Config 6), antisym 3 f x ^ 2 ≤ form SU (antisym 3 f) (antisym 3 f);  p : ℕ
    --> x : Fin 6 → Space  ⊢ SU.potential (x ∘ ⇑(spinPerm 6 3 p)) = SU.potential x
    simp only [SU, Function.comp]
    --> ⊢ Ucon + ∑ x_1, vU (x ((spinPerm 6 3 p) x_1)) + ∑ x_1, ∑ x_2 < x_1, fam 2 ‖x ((spinPerm 6 3 p) x_1) - x ((spinPerm 6 3 p) x_2)‖ / Ukap = Ucon + ∑ i, vU (x i) + ∑ i, ∑ j < i, fam 2 ‖x i - x j‖ / Ukap
    rw [Slater.sum_pairs fun _ _ => by rw [norm_sub_rev], Slater.sum_pairs fun _ _ => by rw [norm_sub_rev], Equiv.sum_comp _ fun i => vU (x i)]
    --> ⊢ Ucon + ∑ i, vU (x i) + (∑ i, ∑ j, if j = i then 0 else fam 2 ‖x ((spinPerm 6 3 p) i) - x ((spinPerm 6 3 p) j)‖ / Ukap) / 2 = Ucon + ∑ i, vU (x i) + (∑ i, ∑ j, if j = i then 0 else fam 2 ‖x i - x j‖ / Ukap) / 2
    generalize spinPerm 6 3 p = σ; rw [add_right_inj, div_left_inj' two_ne_zero]
    --> σ : Equiv.Perm (Fin 6)  ⊢ (∑ i, ∑ j, if j = i then 0 else fam 2 ‖x (σ i) - x (σ j)‖ / Ukap) = ∑ i, …
    exact Fintype.sum_equiv σ _ _ fun i => Fintype.sum_equiv σ _ _ fun j => by simp only [σ.injective.eq_iff]) hf hf,
    show qm_perms 6 3 = 36 by simp [qm_perms, qm_choices]] at this
  --> this : … ≤ ↑36 * ∑ p ∈ range 36, qm_perm_sign 6 3 p * form SU f fun x => f (x ∘ ⇑(Equiv.symm (spinPerm 6 3 p)))
  suffices E : ∀ p, form SU f (fun x => f (x ∘ (spinPerm 6 3 p).symm)) = ∑ k ∈ range NDet, ∑ l ∈ range NDet, Dterm p k l by
    --> E : ∀ (p : ℕ), (form SU f fun x => f (x ∘ ⇑(Equiv.symm (spinPerm 6 3 p)))) = ∑ k ∈ range NDet, ∑ l ∈ range NDet, Dterm p k l
    simp only [E] at this; have := h.2.2.2.1; push_cast at *; /-> this✝ : 0 * ∫ (x : Config 6), antisym 3 f x ^ 2 ≤ 36 * ∑ x ∈ range 36, qm_perm_sign 6 3 x * ∑ k ∈ range NDet, ∑ l ∈ range NDet, Dterm x k l;  this : ∑ p ∈ range 36, qm_perm_sign 6 3 p * ∑ k ∈ range NDet, ∑ l ∈ range NDet, Dterm p k l < 0 -/ linarith
  intro p
  --> p : ℕ
  have e : (fun x : Config 6 => f (x ∘ (spinPerm 6 3 p).symm)) = fun x => ∑ k ∈ range NDet, DetC k * ∏ i : Fin 6, orb (DetP p k i) (x i) := by
    ext x; sc; refine congrArg _ ?_; symm; /-> x : Config 6;  x✝ : x✝¹ ∈ range NDet  ⊢ ∏ i, orb (DetP p x✝¹ ↑i) (x i) = ∏ i, orb (Det x✝¹ ↑i) ((x ∘ ⇑(Equiv.symm (spinPerm 6 3 p))) i) -/ exact Fintype.prod_equiv (spinPerm 6 3 p) _ _ fun i => by simp [DetP, spinPerm_val]
  rw [e, form_sum_sum W _ _ _ _ (fun k _ => T (fun i => Det k i)) (fun k _ => T (fun i => DetP p k i))]
  --> ⊢ ∑ i ∈ range NDet, ∑ j ∈ range NDet, (DetC i * form SU (fun x => ∏ i_1, orb (Det i ↑i_1) (x i_1)) fun x => ∏ i, orb (DetP p j ↑i) (x i)) * DetC j = …
  refine sum_congr rfl fun k hk => sum_congr rfl fun l hl => ?_
  --> k : ℕ;  hk : k ∈ range NDet;  l : ℕ;  hl : l ∈ range NDet
  --> ⊢ (DetC k * form SU (fun x => ∏ i, orb (Det k ↑i) (x i)) fun x => ∏ i, orb (DetP p l ↑i) (x i)) * DetC l = Dterm p k l
  rw [(elements_form (fun _ => rfl) tbU).products _ _ (fun _ => trial_orb _) (fun _ => trial_orb _)]
  --> ⊢ (DetC k * Slater.element Ucon (fun i => ∫ (y : Space), orb (Det k ↑i) y * orb (DetP p l ↑i) y) (fun i => form₁ vU (orb (Det k ↑i)) (orb (DetP p l ↑i))) fun i j => ∫ (y : Space) (z : Space), (orb (Det k ↑i) * orb (DetP p l ↑i)) y * (orb (Det k ↑j) * orb (DetP p l ↑j)) z * (fam 2 ‖y - z‖ / Ukap)) * DetC l = Dterm p k l
  have P (s : Finset (Fin 6)) : ∏ i ∈ s, ∫ y, orb (Det k i) y * orb (DetP p l i) y = if ∑ i ∈ s, Dne p k l i = 0 then 1 else 0 := by
    rw [prod_congr rfl fun (i : Fin 6) _ => tr_on ho h (h.1 k (mem_range.1 hk) i i.2) (b := DetP p l i) (h.1 l (mem_range.1 hl) _ (spinPerm_val p i ▸ Fin.is_lt _)), prod_boole]
    --> ⊢ (if ∀ i ∈ s, Det k ↑i = DetP p l ↑i then 1 else 0) = if ∑ i ∈ s, Dne p k l ↑i = 0 then 1 else 0
    simp [Dne]
  unfold Dterm; extract_lets m
  --> m : ℕ  ⊢ … = if 2 < m then 0 else DetC k * Del p k l m * DetC l
  have hm : m = ∑ i : Fin 6, Dne p k l i := by rw [Fin.sum_univ_six]; /-> ⊢ m = Dne p k l ↑0 + Dne p k l ↑1 + Dne p k l ↑2 + Dne p k l ↑3 + Dne p k l ↑4 + Dne p k l ↑5 -/ rfl
  clear_value m
  trans DetC k * Del p k l m * DetC l
  --> ⊢ … = DetC k * Del p k l m * DetC l
  · refine congrArg (DetC k * · * DetC l) ?_; simp only [Slater.element, P, Del, sum_range, mul_ite, mul_one, mul_zero]
    refine congrArg₂ _ (congrArg₂ _ ?_ ?_) (congrArg (· / (2:ℝ)) ?_)
    --> ⊢ (if ∑ i, Dne p k l ↑i = 0 then Ucon else 0) = if m = 0 then Ucon else 0
    · rw [hm]
    --> ⊢ (∑ x, if ∑ i ∈ univ.erase x, Dne p k l ↑i = 0 then form₁ vU (orb (Det k ↑x)) (orb (DetP p l ↑x)) else 0) = ∑ i, if m = Dne p k l ↑i then HorbL (Det k ↑i) (DetP p l ↑i) else 0
    · refine sum_congr rfl fun i hi => if_congr ?_ (HorbL_eq _ _).symm rfl
      --> i : Fin 6;  hi : i ∈ univ  ⊢ ∑ i ∈ univ.erase i, Dne p k l ↑i = 0 ↔ m = Dne p k l ↑i
      rw [← add_sum_erase _ _ hi] at hm; /-> hm : m = Dne p k l ↑i + ∑ x ∈ univ.erase i, Dne p k l ↑x -/ omega
    --> ⊢ (∑ x, ∑ x_1, if x_1 = x then 0 else if ∑ i ∈ (univ.erase x_1).erase x, Dne p k l ↑i = 0 then ∫ (y : Space) (z : Space), (orb (Det k ↑x) * orb (DetP p l ↑x)) y * (orb (Det k ↑x_1) * orb (DetP p l ↑x_1)) z * (fam 2 ‖y - z‖ / Ukap) else 0) = ∑ i, ∑ i_1, if ↑i_1 = ↑i then 0 else if m = Dne p k l ↑i + Dne p k l ↑i_1 then Eri 2 (Det k ↑i) (Det k ↑i_1) (DetP p l ↑i) (DetP p l ↑i_1) / Ukap else 0
    · refine sum_congr rfl fun i _ => sum_congr rfl fun j hj => ?_
      --> i : Fin 6;  x✝ : i ∈ univ;  j : Fin 6;  hj : j ∈ univ
      --> ⊢ (if j = i then 0 else if ∑ i ∈ (univ.erase j).erase i, Dne p k l ↑i = 0 then ∫ (y : Space) (z : Space), (orb (Det k ↑i) * orb (DetP p l ↑i)) y * (orb (Det k ↑j) * orb (DetP p l ↑j)) z * (fam 2 ‖y - z‖ / Ukap) else 0) = if ↑j = ↑i then 0 else if m = Dne p k l ↑i + Dne p k l ↑j then Eri 2 (Det k ↑i) (Det k ↑j) (DetP p l ↑i) (DetP p l ↑j) / Ukap else 0
      by_cases e : j = i
      --> e : j = i
      · simp [e]
      --> e : ¬j = i
      rw [if_neg e, if_neg (Fin.val_inj.not.2 e)]; refine if_congr ?_ ?_ rfl
      --> ⊢ ∑ i ∈ (univ.erase j).erase i, Dne p k l ↑i = 0 ↔ m = Dne p k l ↑i + Dne p k l ↑j
      · rw [← add_sum_erase _ _ hj, ← add_sum_erase _ _ (by simp [Ne.symm e] : i ∈ univ.erase j)] at hm; /-> hm : m = Dne p k l ↑j + (Dne p k l ↑i + ∑ x ∈ (univ.erase j).erase i, Dne p k l ↑x) -/ omega
      --> ⊢ ∫ (y : Space) (z : Space), (orb (Det k ↑i) * orb (DetP p l ↑i)) y * (orb (Det k ↑j) * orb (DetP p l ↑j)) z * (fam 2 ‖y - z‖ / Ukap) = Eri 2 (Det k ↑i) (Det k ↑j) (DetP p l ↑i) (DetP p l ↑j) / Ukap
      · simp only [Eri_eq, EE_it (trial_orb _) (trial_orb _) (trial_orb _) (trial_orb _), ← integral_div, Pi.mul_apply, mul_div_assoc]
  --> ⊢ DetC k * Del p k l m * DetC l = if 2 < m then 0 else DetC k * Del p k l m * DetC l
  split_ifs with g; swap; /-> g : ¬2 < m  ⊢ DetC k * Del p k l m * DetC l = DetC k * Del p k l m * DetC l -/ rfl
  --> g : 2 < m  ⊢ DetC k * Del p k l m * DetC l = 0
  have a (i) : m ≠ Dne p k l i := by unfold Dne; /-> ⊢ m ≠ if Det k i = DetP p l i then 0 else 1 -/ split_ifs <;> omega
  have b (i j) : m ≠ Dne p k l i + Dne p k l j := by unfold Dne; /-> ⊢ m ≠ (if Det k i = DetP p l i then 0 else 1) + if Det k j = DetP p l j then 0 else 1 -/ split_ifs <;> omega
  simp [Del, a, b, show m ≠ 0 by omega]
end BH
end
end

-- Module Plane
section
noncomputable section
namespace BH
open QM Finset Numerics
open Real hiding sqrt_le_sqrt
open Filter Topology
variable {S : Particles 6} {V : Config 6 → ℝ}
def ov (V ψ φ : Config 6 → ℝ) := ∫ x, V x * (ψ x * φ x)
theorem st_test {ψ} (h : S.IsState ψ) : Test ψ := ⟨h.1, h.2.1⟩
theorem ov_bd (hV : Slow V) {C} (hb : ∀ x, |V x| ≤ C) {ψ φ} (h : S.IsState ψ) (h' : S.IsState φ) : |ov V ψ φ| ≤ C := by
  have a := st_test h; have b := st_test h'
  --> a : Test ψ;  b : Test φ
  refine (norm_integral_le_of_norm_le (μ := volume) (f := fun x => V x * (ψ x * φ x)) (g := fun x => C / 2 * (ψ x^2 + φ x^2)) (by fun_prop) (.of_forall fun x => ?_)).trans ?_
  --> x : Config 6  ⊢ ‖V x * (ψ x * φ x)‖ ≤ C / 2 * (ψ x ^ 2 + φ x ^ 2)
  · have : |ψ x * φ x| ≤ (ψ x^2 + φ x^2) / 2 := abs_le.2 ⟨by nlinarith [sq_nonneg (ψ x + φ x)], by nlinarith [sq_nonneg (ψ x - φ x)]⟩
    rw [Real.norm_eq_abs, abs_mul]; /-> ⊢ |V x| * |ψ x * φ x| ≤ C / 2 * (ψ x ^ 2 + φ x ^ 2) -/ linarith [mul_le_mul (hb x) this (abs_nonneg _) ((abs_nonneg _).trans (hb x))]
  --> ⊢ ∫ (x : Config 6), C / 2 * (ψ x ^ 2 + φ x ^ 2) ≤ C
  rw [integral_const_mul, integral_add (by fun_prop) (by fun_prop), h.2.2.2, h'.2.2.2]; /-> ⊢ C / 2 * (1 + 1) ≤ C -/ linarith
theorem mean_two (hV : Slow V) {ψ φ} (h : Test ψ) (h' : Test φ) (a b : ℝ) : mean V (fun x => a * ψ x + b * φ x) = a^2 * ov V ψ ψ + 2*a*b * ov V ψ φ + b^2 * ov V φ φ := by
  simp only [mean, ov, ← integral_const_mul]; rw [← integral_add (by fun_prop) (by fun_prop), ← integral_add (by fun_prop) (by fun_prop)]; congr! 2; /-> x✝ : Fin 6 → Space  ⊢ V x✝ * (a * ψ x✝ + b * φ x✝) ^ 2 = a ^ 2 * (V x✝ * (ψ x✝ * ψ x✝)) + 2 * a * b * (V x✝ * (ψ x✝ * φ x✝)) + b ^ 2 * (V x✝ * (φ x✝ * φ x✝)) -/ ring
theorem en_two (hS : Regular S) {ψ φ} (h : Test ψ) (h' : Test φ) (a b : ℝ) : S.energy (fun x => a * ψ x + b * φ x) = a^2 * S.energy ψ + 2*a*b * form S φ ψ + b^2 * S.energy φ := by
  have A {u} (hu : Trial u) : form S (fun x => a * ψ x + b * φ x) u = a * form S u ψ + b * form S u φ := by
    rw [form_add hS.weight (by fun_prop) (by fun_prop) hu, form_const_mul, form_const_mul, form_comm, form_comm (φ := φ)]
  rw [← form_self, A (by fun_prop), A h.trial, A h'.trial, form_self, form_self, form_comm (φ := ψ)]; /-> ⊢ a * (a * S.energy ψ + b * form S φ ψ) + b * (a * form S φ ψ + b * S.energy φ) = … -/ ring
theorem plane (hS : Regular S) (hA : S.Allowed = Pauli 3) (hV : Slow V) (hb : ∀ x, |V x| ≤ 6) (ℓ : (Config 6 → ℝ) → ℝ) (lin : ∀ (a b : ℝ) ψ φ, Rapid ψ → Rapid φ → ℓ (fun x => a * ψ x + b * φ x) = a * ℓ ψ + b * ℓ φ)
    (n : ℕ) (L t l : ℕ → ℝ) (H : ∀ ψ, S.IsState ψ → ℓ ψ^2 ≤ 1 ∧ ∀ j < n, L j ≤ S.energy ψ + t j * mean V ψ + l j * ℓ ψ^2) {φ} (hφ : S.IsState φ) (h0 : S.groundWeight φ = 0) :
    ∃ m v w o p : ℝ, |m| ≤ 6 ∧ 0 ≤ S.groundWeight (V * φ) ∧ S.groundWeight (V * φ) ≤ m^2 ∧ o^2 + p^2 ≤ 1 ∧ ∀ j < n, ∀ a b : ℝ,
      L j * (a^2 + b^2) ≤ a^2 * S.groundEnergy + b^2 * S.energy φ + t j * (a^2*v + 2*a*b*m + b^2*w) + l j * (a*o + b*p)^2 := by
  have := hS.neBot
  --> this : (nearGround S).NeBot
  have tφ := st_test hφ
  --> tφ : Test φ
  have st : ∀ᶠ ψ in nearGround S, S.IsState ψ := (nearGround_state (lt_add_one _)).mono fun _ h => h.1
  have s1 : Slow fun _ : Config 6 => (1:ℝ) := .const _
  --> s1 : Slow fun x => 1
  have o1 (ψ) : ∫ x, φ x * ψ x = ov (fun _ => 1) ψ φ := by simp [ov, mul_comm]
  --> o1 : ∀ (ψ : Config 6 → ℝ), ∫ (x : Fin 6 → Space), φ x * ψ x = ov (fun x => 1) ψ φ
  have o2 (ψ) : ∫ x, (V * φ) x * ψ x = ov V ψ φ := by unfold ov; congr! 2; simp; /-> x✝ : Config 6  ⊢ V x✝ * φ x✝ * ψ x✝ = V x✝ * (ψ x✝ * φ x✝) -/ ring
  simp only [Particles.groundWeight, groundValue_eq_liminf, o1, o2] at h0 ⊢
  --> h0 : liminf (fun ψ => ov (fun x => 1) ψ φ ^ 2) (nearGround S) = 0
  --> ⊢ ∃ m v w o p, |m| ≤ 6 ∧ 0 ≤ liminf (fun ψ => ov V ψ φ ^ 2) (nearGround S) ∧ liminf (fun ψ => ov V ψ φ ^ 2) (nearGround S) ≤ m ^ 2 ∧ …
  have bl (f : (Config 6 → ℝ) → ℝ) : IsBoundedUnder (· ≥ ·) (nearGround S) fun ψ => f ψ^2 := isBoundedUnder_of ⟨0, fun _ => sq_nonneg _⟩
  have bu {V C} (hV : Slow V) (hb : ∀ x, |V x| ≤ C) : IsBoundedUnder (· ≤ ·) (nearGround S) fun ψ => ov V ψ φ^2 :=
    isBoundedUnder_of_eventually_le (a := C^2) (st.mono fun ψ h => by rw [← sq_abs]; gcongr; /-> hV✝ : Slow V✝;  hb✝ : ∀ (x : Config 6), |V✝ x| ≤ 6;  H : ∀ (ψ : (Fin 6 → Space) → ℝ), S.IsState ψ → ℓ ψ ^ 2 ≤ 1 ∧ ∀ j < n, L j ≤ S.energy ψ + t j * mean V✝ ψ + l j * ℓ ψ ^ 2;  o2 : ∀ (ψ : Config 6 → ℝ), ∫ (x : Config 6), (V✝ * φ) x * ψ x = ov V✝ ψ φ;  C : ℝ;  hb : ∀ (x : Config 6), |V x| ≤ C;  ψ : (Fin 6 → Space) → ℝ;  h : S.IsState ψ  ⊢ |ov V ψ φ| ≤ C -/ exact ov_bd hV hb h hφ)
  obtain ⟨U, hU, z⟩ := mapClusterPt_iff_ultrafilter.1 (MapClusterPt.liminf (bu s1 fun _ => le_rfl).isCoboundedUnder_ge (bl _))
  --> U : Ultrafilter (Config 6 → ℝ);  hU : ↑U ≤ nearGround S
  --> z : Tendsto (fun ψ => ov (fun x => 1) ψ φ ^ 2) (↑U) (𝓝 (liminf (fun ψ => ov (fun x => 1) ψ φ ^ 2) (nearGround S)))
  rw [h0] at z
  --> z : Tendsto (fun ψ => ov (fun x => 1) ψ φ ^ 2) (↑U) (𝓝 0)
  have z : Tendsto (fun ψ => ov (fun _ => 1) ψ φ) U (𝓝 0) := by
    rw [tendsto_zero_iff_abs_tendsto_zero]; /-> ⊢ Tendsto (abs ∘ fun ψ => ov (fun x => 1) ψ φ) (↑U) (𝓝 0) -/ simpa [sqrt_sq_eq_abs, Function.comp_def] using z.sqrt
  --> z : Tendsto (fun ψ => ov (fun x => 1) ψ φ) (↑U) (𝓝 0)
  have lim (f : (Config 6 → ℝ) → ℝ) (C) (h : ∀ ψ, S.IsState ψ → |f ψ| ≤ C) : ∃ m, |m| ≤ C ∧ Tendsto f U (𝓝 m) := by
    obtain ⟨m, a, b⟩ := (isCompact_Icc (a := -C) (b := C)).ultrafilter_le_nhds' (U.map f) (hU (st.mono fun ψ g => abs_le.1 (h ψ g)))
    --> m : ℝ;  a : m ∈ Set.Icc (-C) C;  b : ↑(Ultrafilter.map f U) ≤ 𝓝 m
    exact ⟨m, abs_le.2 a, b⟩
  obtain ⟨m, m6, tm⟩ := lim (ov V · φ) 6 fun _ h => ov_bd hV hb h hφ
  --> m : ℝ;  m6 : |m| ≤ 6;  tm : Tendsto (fun x => ov V x φ) (↑U) (𝓝 m)
  obtain ⟨v, -, tv⟩ := lim (fun ψ => ov V ψ ψ) 6 fun _ h => ov_bd hV hb h h
  --> v : ℝ;  tv : Tendsto (fun ψ => ov V ψ ψ) (↑U) (𝓝 v)
  obtain ⟨o, -, tl⟩ := lim ℓ 1 fun ψ h => (sq_le_one_iff_abs_le_one _).1 (H ψ h).1
  --> o : ℝ;  tl : Tendsto ℓ (↑U) (𝓝 o)
  have te := hS.tendsto_energy.mono_left hU
  --> te : Tendsto S.energy (↑U) (𝓝 S.groundEnergy)
  have tf : Tendsto (form S φ) U (𝓝 0) := by
    simpa [o1] using ((hS.stationary (tφ.admits hφ.2.2.1)).mono_left hU).add (z.const_mul S.groundEnergy)
  have K (c k t l : ℝ) (H : ∀ ψ, S.IsState ψ → c ≤ k * S.energy ψ + t * mean V ψ + l * ℓ ψ^2) (a b : ℝ) :
      c * (a^2 + 2*a*b*0 + b^2) ≤ k * (a^2 * S.groundEnergy + 2*a*b*0 + b^2 * S.energy φ) + t * (a^2*v + 2*a*b*m + b^2 * ov V φ φ) + l * (a*o + b*ℓ φ)^2 := by
    by_cases ab : a = 0 ∧ b = 0
    --> ab : a = 0 ∧ b = 0
    · simp [ab]
    --> ab : ¬(a = 0 ∧ b = 0)
    have tn := ((z.const_mul (2*a*b)).const_add (a^2)).add_const (b^2)
    --> tn : Tendsto (fun x => a ^ 2 + 2 * a * b * ov (fun x => 1) x φ + b ^ 2) (↑U) (𝓝 (a ^ 2 + 2 * a * b * 0 + b ^ 2))
    refine le_of_tendsto_of_tendsto (tn.const_mul c) ((((((te.const_mul _).add (tf.const_mul _)).add_const _).const_mul k).add ((((tv.const_mul _).add (tm.const_mul _)).add_const _).const_mul t)).add ((((tl.const_mul a).add_const _).pow 2).const_mul l)) ?_
    --> ⊢ (fun x => c * (a ^ 2 + 2 * a * b * ov (fun x => 1) x φ + b ^ 2)) ≤ᶠ[↑U] fun x => k * (a ^ 2 * S.energy x + 2 * a * b * form S φ x + b ^ 2 * S.energy φ) + t * (a ^ 2 * ov V x x + 2 * a * b * ov V x φ + b ^ 2 * ov V φ φ) + l * (a * ℓ x + b * ℓ φ) ^ 2
    filter_upwards [hU st, tn.eventually_const_lt (u := 0) (by simp only [mul_zero, add_zero]; rcases not_and_or.1 ab with h | h <;> positivity)] with ψ hψ pos
    --> ψ : Config 6 → ℝ;  hψ : S.IsState ψ;  pos : 0 < a ^ 2 + 2 * a * b * ov (fun x => 1) ψ φ + b ^ 2
    --> ⊢ c * (a ^ 2 + 2 * a * b * ov (fun x => 1) ψ φ + b ^ 2) ≤ k * (a ^ 2 * S.energy ψ + 2 * a * b * form S φ ψ + b ^ 2 * S.energy φ) + t * (a ^ 2 * ov V ψ ψ + 2 * a * b * ov V ψ φ + b ^ 2 * ov V φ φ) + l * (a * ℓ ψ + b * ℓ φ) ^ 2
    have hψ : S.IsState ψ := hψ
    have tψ := st_test hψ
    --> tψ : Test ψ
    obtain ⟨s, hs⟩ : ∃ s : ℝ, s^2 * (a^2 + 2*a*b * ov (fun _ => 1) ψ φ + b^2) = 1 := ⟨√_⁻¹, by rw [sq_sqrt (inv_nonneg.2 pos.le), inv_mul_cancel₀ pos.ne']⟩
    --> s : ℝ;  hs : s ^ 2 * (a ^ 2 + 2 * a * b * ov (fun x => 1) ψ φ + b ^ 2) = 1
    have T : Test fun x => s*a * ψ x + s*b * φ x := by fun_prop
    have n1 {ψ} (h : S.IsState ψ) : ov (fun _ => 1) ψ ψ = 1 := by simpa [ov, sq] using h.2.2.2
    --> n1 : ∀ {ψ : (Fin 6 → Space) → ℝ}, S.IsState ψ → ov (fun x => 1) ψ ψ = 1
    have G := H _ ⟨T.1, T.2, by
      --> ⊢ S.Allowed fun x => s * a * ψ x + s * b * φ x
      have p := hψ.2.2.1; have q := hφ.2.2.1; rw [hA] at p q ⊢
      --> p : Pauli 3 ψ;  q : Pauli 3 φ  ⊢ Pauli 3 fun x => s * a * ψ x + s * b * φ x
      intro i j n e x; simp only [p i j n e, q i j n e]; ring, by
      --> ⊢ ∫ (x : Fin 6 → Space), (s * a * ψ x + s * b * φ x) ^ 2 = 1
      have := mean_two s1 tψ tφ (s*a) (s*b); simp only [mean, one_mul, n1 hψ, n1 hφ] at this; rw [this]; /-> this : ∫ (x : Fin 6 → Space), (s * a * ψ x + s * b * φ x) ^ 2 = (s * a) ^ 2 * 1 + 2 * (s * a) * (s * b) * ov (fun x => 1) ψ φ + (s * b) ^ 2 * 1  ⊢ (s * a) ^ 2 * 1 + 2 * (s * a) * (s * b) * ov (fun x => 1) ψ φ + (s * b) ^ 2 * 1 = 1 -/ linarith⟩
    --> G : c ≤ ((k * S.energy fun x => s * a * ψ x + s * b * φ x) + t * mean V fun x => s * a * ψ x + s * b * φ x) + l * (ℓ fun x => s * a * ψ x + s * b * φ x) ^ 2
    rw [en_two hS tψ tφ, mean_two hV tψ tφ, lin _ _ _ _ tψ.rapid tφ.rapid] at G
    --> G : c ≤ k * ((s * a) ^ 2 * S.energy ψ + 2 * (s * a) * (s * b) * form S φ ψ + (s * b) ^ 2 * S.energy φ) + t * ((s * a) ^ 2 * ov V ψ ψ + 2 * (s * a) * (s * b) * ov V ψ φ + (s * b) ^ 2 * ov V φ φ) + l * (s * a * ℓ ψ + s * b * ℓ φ) ^ 2
    refine le_of_mul_le_mul_left ?_ (sq_pos_of_ne_zero (by rintro rfl; simp at hs : s ≠ 0))
    --> ⊢ s ^ 2 * (c * …) ≤ s ^ 2 * (… + l * (a * ℓ ψ + b * ℓ φ) ^ 2)
    linear_combination G + c * hs
  refine ⟨m, v, ov V φ φ, o, ℓ φ, m6, le_liminf_of_le (bu hV hb).isCoboundedUnder_ge (.of_forall fun _ => sq_nonneg _), ?_, ?_, fun j hj a b => ?_⟩
  --> ⊢ liminf (fun ψ => ov V ψ φ ^ 2) (nearGround S) ≤ m ^ 2
  · exact (liminf_le_liminf_of_le hU (bl _) (tm.pow 2).isCoboundedUnder_ge).trans (tm.pow 2).liminf_eq.le
  --> ⊢ o ^ 2 + ℓ φ ^ 2 ≤ 1
  · have := K (-1) 0 0 (-1) (fun ψ h => by linarith [(H ψ h).1]) o (ℓ φ)
    --> this : -1 * (o ^ 2 + 2 * o * ℓ φ * 0 + ℓ φ ^ 2) ≤ 0 * (o ^ 2 * S.groundEnergy + 2 * o * ℓ φ * 0 + ℓ φ ^ 2 * S.energy φ) + 0 * (o ^ 2 * v + 2 * o * ℓ φ * m + ℓ φ ^ 2 * ov V φ φ) + -1 * (o * o + ℓ φ * ℓ φ) ^ 2
    by_contra! h; /-> h : 1 < o ^ 2 + ℓ φ ^ 2  ⊢ False -/ nlinarith [mul_pos (sub_pos.2 h) (one_pos.trans h)]
  --> j : ℕ;  hj : j < n;  a b : ℝ
  --> ⊢ L j * (a ^ 2 + b ^ 2) ≤ … + t j * (a ^ 2 * v + 2 * a * b * m + b ^ 2 * ov V φ φ) + l j * (a * o + b * ℓ φ) ^ 2
  · linarith [K (L j) 1 (t j) (l j) (fun ψ h => by linarith [(H ψ h).2 j hj]) a b]
end BH
end
end

-- Module Main
def Main.Facts : Prop :=
  (((0 : ℕ) < (Numerics.«NCert»)) ∧ (((Numerics.«Ct» (0 : ℕ)) ≠ (0 : ℝ)) ∧ (((0 : ℕ) < (Numerics.«FN»)) ∧ (((Numerics.«FR» (0 : ℕ)) = (0 : ℝ)) ∧ (((6 : ℝ) ≤ ((Numerics.«FC») * (Numerics.«FR» (Numerics.«FN»)))) ∧ (((0 : ℝ) ≤ (Numerics.«FC»)) ∧ (((0 : ℕ) < (Numerics.«FK»)) ∧ … (the rest restates the numerics in Lean)
theorem Facts.Rad (h : _root_.Facts) : Rad.Facts :=
  ⟨h.1, h.2.1, h.2.2.1, h.2.2.2.1, h.2.2.2.2.1, h.2.2.2.2.2.1, h.2.2.2.2.2.2.1, trivial⟩
theorem Facts.Orb (h : _root_.Facts) : Orb.Facts :=
  ⟨h.2.2.2.2.2.2.2.1, h.2.2.2.2.2.2.2.2.1, trivial⟩
theorem Facts.Blob (h : _root_.Facts) : Blob.Facts :=
  ⟨h.2.2.2.2.2.2.2.2.2.1, h.2.2.2.2.2.2.2.2.2.2.1, h.2.2.2.2.2.2.2.2.2.2.2.1, trivial⟩
theorem Facts.Gram (h : _root_.Facts) : Gram.Facts :=
  ⟨h.2.2.2.2.2.2.2.2.2.2.2.2.1, trivial⟩
theorem Facts.Baz (h : _root_.Facts) : Baz.Facts := …  -- left out, as it's much like another proof
theorem Facts.Sos (h : _root_.Facts) : Sos.Facts := …  -- left out, as it's much like another proof
theorem Facts.One (h : _root_.Facts) : One.Facts := …  -- left out, as it's much like another proof
theorem Facts.Upper (h : _root_.Facts) : Upper.Facts :=
  ⟨h.2.2.2.2.2.2.2.2.2.2.2.2.2.2.2.2.2.2.2.2.2.2.2.2.2.2.1, h.2.2.2.2.2.2.2.2.2.2.2.2.2.2.2.2.2.2.2.2.2.2.2.2.2.2.2.1, h.2.2.2.2.2.2.2.2.2.2.2.2.2.2.2.2.2.2.2.2.2.2.2.2.2.2.2.2.1, h.2.2.2.2.2.2.2.2.2.2.2.2.2.2.2.2.2.2.2.2.2.2.2.2.2.2.2.2.2.1, trivial⟩
theorem Facts.Main (h : _root_.Facts) : Main.Facts := …  -- left out, as it's much like another proof
section
noncomputable section
namespace BH
open QM Finset Numerics
open Real hiding sqrt_le_sqrt
theorem tr2 {x y z A B C : ℝ} (h0 : 0 < x) (h : y^2 ≤ x*z) (H : ∀ a b : ℝ, 0 ≤ a^2*A + 2*a*b*B + b^2*C) : 0 ≤ x*A + 2*y*B + z*C := by
  apply nonneg_of_mul_nonneg_right _ h0
  --> ⊢ 0 ≤ x * (x * A + 2 * y * B + z * C)
  linarith [H x y, mul_nonneg (sub_nonneg.2 h) (H 0 1)]
theorem fin2 (h : Main.Facts) {r m v w o p : ℝ} (r0 : 0 ≤ r) (m6 : m ≤ 6) (op : o^2 + p^2 ≤ 1)
    (H : ∀ j < NCert, ∀ a b : ℝ, Lj j * (a^2 + b^2) ≤ b^2 * r^2 + Ct j * (a^2*v + 2*a*b*m + b^2*w) + Clam j * (a*o + b*p)^2) : m ≤ FC * r := by
  obtain ⟨n0, t0, f0, f1, f2, c0, k0, k1, k2, -⟩ := h.1
  --> n0 : 0 < NCert;  t0 : Ct 0 ≠ 0;  f0 : 0 < FN;  f1 : FR 0 = 0;  f2 : 6 ≤ FC * FR FN;  c0 : 0 ≤ FC
  --> k0 : 0 < FK;  k1 : FD FK 0 = -FD 0 0;  k2 : FD FK 1 = -FD 0 1
  rcases le_total (FR FN) r with g | g
  --> g : FR FN ≤ r
  · linarith [mul_le_mul_of_nonneg_left g c0]
  --> g : r ≤ FR FN
  obtain ⟨i, hi, e⟩ := exists_mesh_cell FR f0 ⟨f1.trans_le r0, g⟩
  --> i : ℕ;  hi : i < FN;  e : r ∈ Set.Icc (FR i) (FR (i + 1))
  obtain ⟨k, hk, wd⟩ : ∃ k < FK, (FD k 0 * o + FD k 1 * p) * (FD (k+1) 0 * o + FD (k+1) 1 * p) ≤ 0 := by
    rcases le_total (FD 0 0 * o + FD 0 1 * p) 0 with s | s
    --> s : FD 0 0 * o + FD 0 1 * p ≤ 0
    · obtain ⟨k, hk, a, b⟩ := exists_mesh_cell (x := 0) (fun k => FD k 0 * o + FD k 1 * p) k0 ⟨s, by simp only [k1, k2]; /-> ⊢ 0 ≤ -FD 0 0 * o + -FD 0 1 * p -/ linarith⟩
      --> k : ℕ;  hk : k < FK;  a : FD k 0 * o + FD k 1 * p ≤ 0;  b : 0 ≤ FD (k + 1) 0 * o + FD (k + 1) 1 * p
      exact ⟨k, hk, mul_nonpos_of_nonpos_of_nonneg a b⟩
    --> s : 0 ≤ FD 0 0 * o + FD 0 1 * p
    · obtain ⟨k, hk, a, b⟩ := exists_mesh_cell (x := 0) (fun k => -(FD k 0 * o + FD k 1 * p)) k0 ⟨neg_nonpos.2 s, by simp only [k1, k2]; /-> ⊢ 0 ≤ -(-FD 0 0 * o + -FD 0 1 * p) -/ linarith⟩
      --> k : ℕ;  hk : k < FK;  a : -(FD k 0 * o + FD k 1 * p) ≤ 0
      --> b : 0 ≤ -(FD (k + 1) 0 * o + FD (k + 1) 1 * p)
      exact ⟨k, hk, mul_nonpos_of_nonneg_of_nonpos (neg_nonpos.1 a) (neg_nonneg.1 b)⟩
  obtain ⟨s0, v0, q0, q1, m0, m1, Y⟩ := h.2.2.1 i hi k hk
  --> s0 : 0 ≤ FS i k;  v0 : 0 ≤ FV i k;  q0 : 0 < Fq i k 0;  q1 : Fq i k 1 ^ 2 ≤ Fq i k 0 * Fq i k 2
  --> m0 : Fm i k (FR i) ≤ 0;  m1 : Fm i k (FR (i + 1)) ≤ 0
  --> Y : ∀ j < NCert, 0 < Fy i k j 0 ∧ Fy i k j 1 ^ 2 ≤ Fy i k j 0 * Fy i k j 2
  have T (a) : ∑ j ∈ range NCert, Ct j * Fy i k j a = if a = 1 then -(1/2) else 0 := by
    rw [← Nat.sub_add_cancel n0, sum_range_succ']; /-> ⊢ ∑ k_1 ∈ range (NCert - Nat.succ 0), Ct (k_1 + 1) * Fy i k (k_1 + 1) a + Ct 0 * Fy i k 0 a = if a = 1 then -(1 / 2) else 0 -/ simp [Fy, mul_div_cancel₀ _ t0]
  have A : 0 ≤ ∑ j ∈ range NCert, (r^2 * Fy i k j 2 - Lj j * (Fy i k j 0 + Fy i k j 2) + v * (Ct j * Fy i k j 0) + 2*m * (Ct j * Fy i k j 1) + w * (Ct j * Fy i k j 2) + o^2 * (Clam j * Fy i k j 0) + 2*o*p * (Clam j * Fy i k j 1) + p^2 * (Clam j * Fy i k j 2)) := sum_nonneg fun j hj => by
    --> j : ℕ;  hj : j ∈ range NCert
    --> ⊢ 0 ≤ r ^ 2 * Fy i k j 2 - Lj j * (Fy i k j 0 + Fy i k j 2) + v * (Ct j * Fy i k j 0) + 2 * m * (Ct j * Fy i k j 1) + w * (Ct j * Fy i k j 2) + o ^ 2 * (Clam j * Fy i k j 0) + 2 * o * p * (Clam j * Fy i k j 1) + p ^ 2 * (Clam j * Fy i k j 2)
    rw [mem_range] at hj
    --> hj : j < NCert
    linear_combination tr2 (A := Ct j * v + Clam j * o^2 - Lj j) (B := Ct j * m + Clam j * o * p) (C := r^2 + Ct j * w + Clam j * p^2 - Lj j) (Y j hj).1 (Y j hj).2 fun a b => by linear_combination H j hj a b
  simp only [sum_add_distrib, sum_sub_distrib, ← mul_sum, T] at A; norm_num only [if_true, if_false] at A
  --> A : 0 ≤ r ^ 2 * ∑ i_1 ∈ range NCert, Fy i k i_1 2 - ∑ x ∈ range NCert, Lj x * (Fy i k x 0 + Fy i k x 2) + v * 0 + 2 * m * -(1 / 2) + w * 0 + o ^ 2 * ∑ i_1 ∈ range NCert, Clam i_1 * Fy i k i_1 0 + 2 * o * p * ∑ i_1 ∈ range NCert, Clam i_1 * Fy i k i_1 1 + p ^ 2 * ∑ i_1 ∈ range NCert, Clam i_1 * Fy i k i_1 2
  have B := tr2 (A := o^2) (B := o*p) (C := p^2) q0 q1 fun a b => by linear_combination sq_nonneg (a*o+b*p)
  --> B : 0 ≤ Fq i k 0 * o ^ 2 + 2 * Fq i k 1 * (o * p) + Fq i k 2 * p ^ 2
  norm_num [Fq, Fl] at B
  --> B : 0 ≤ (FV i k + FS i k * FD k 0 * FD (k + 1) 0 - ∑ j ∈ range NCert, Clam j * Fy i k j 0) * o ^ 2 + 2 * (FS i k * (FD k 0 * FD (k + 1) 1 + FD k 1 * FD (k + 1) 0) / 2 - ∑ j ∈ range NCert, Clam j * Fy i k j 1) * (o * p) + (FV i k + FS i k * FD k 1 * FD (k + 1) 1 - ∑ j ∈ range NCert, Clam j * Fy i k j 2) * p ^ 2
  have a0 : 0 ≤ ∑ j ∈ range NCert, Fy i k j 2 := sum_nonneg fun j hj => nonneg_of_mul_nonneg_right ((sq_nonneg _).trans (Y j (mem_range.1 hj)).2) (Y j (mem_range.1 hj)).1
  have F : Fm i k r ≤ 0 := by
    obtain ⟨s, t, hs, ht, st, rfl⟩ := Icc_subset_segment (𝕜 := ℝ) e
    --> s t : ℝ;  hs : 0 ≤ s;  ht : 0 ≤ t;  st : s + t = 1;  r0 : 0 ≤ s • FR i + t • FR (i + 1)
    --> H : ∀ j < NCert, ∀ (a b : ℝ), Lj j * (a ^ 2 + b ^ 2) ≤ b ^ 2 * (s • FR i + t • FR (i + 1)) ^ 2 + … + Clam j * (a * o + b * p) ^ 2
    --> g : s • FR i + t • FR (i + 1) ≤ FR FN;  e : s • FR i + t • FR (i + 1) ∈ Set.Icc (FR i) (FR (i + 1))
    --> A : 0 ≤ (s • FR i + t • FR (i + 1)) ^ 2 * ∑ i_1 ∈ range NCert, Fy i k i_1 2 - … + v * 0 + 2 * m * -(1 / 2) + w * 0 + … + … + …
    --> ⊢ Fm i k (s • FR i + t • FR (i + 1)) ≤ 0
    obtain rfl : t = 1 - s := by linarith
    --> ⊢ Fm i k (s • FR i + (1 - s) • FR (i + 1)) ≤ 0
    simp only [Fm, smul_eq_mul] at m0 m1 ⊢
    --> m0 : FR i ^ 2 * ∑ j ∈ range NCert, Fy i k j 2 + FV i k - ∑ j ∈ range NCert, Lj j * (Fy i k j 0 + Fy i k j 2) - FC * FR i ≤ 0
    --> m1 : FR (i + 1) ^ 2 * ∑ j ∈ range NCert, Fy i k j 2 + FV i k - ∑ j ∈ range NCert, Lj j * (Fy i k j 0 + Fy i k j 2) - FC * FR (i + 1) ≤ 0
    --> ⊢ (s * FR i + (1 - s) * FR (i + 1)) ^ 2 * ∑ j ∈ range NCert, Fy i k j 2 + FV i k - ∑ j ∈ range NCert, Lj j * (Fy i k j 0 + Fy i k j 2) - FC * (s * FR i + (1 - s) * FR (i + 1)) ≤ 0
    linear_combination mul_nonpos_of_nonneg_of_nonpos hs m0 + mul_nonpos_of_nonneg_of_nonpos ht m1 + mul_nonneg (mul_nonneg a0 (mul_nonneg hs ht)) (sq_nonneg (FR i - FR (i+1)))
  unfold Fm at F
  --> F : r ^ 2 * ∑ j ∈ range NCert, Fy i k j 2 + FV i k - ∑ j ∈ range NCert, Lj j * (Fy i k j 0 + Fy i k j 2) - FC * r ≤ 0
  linear_combination A + B + F + mul_nonpos_of_nonneg_of_nonpos s0 wd + mul_le_mul_of_nonneg_left op v0
theorem bounds (h : _root_.Facts) : 0 ≤ quantity ∧ quantity ≤ 2 * FC^2 := by
  have R := regular_molecule 6 3 nuclei
  --> R : Regular (molecule 6 3 nuclei)
  obtain ⟨ℓ, lin, H⟩ := ineq h.Rad h.Orb h.Blob h.Gram h.One h.Baz h.Sos
  --> ℓ : (Config 6 → ℝ) → ℝ
  --> lin : ∀ (a b : ℝ) (ψ φ : Config 6 → ℝ), Rapid ψ → Rapid φ → (ℓ fun x => a * ψ x + b * φ x) = a * ℓ ψ + b * ℓ φ
  --> H : ∀ (ψ : (Fin 6 → Space) → ℝ), SM.IsState ψ → ℓ ψ ^ 2 ≤ 1 ∧ ∀ j < NCert, Cons + Csos j ≤ SM.energy ψ + Ct j * mean probe ψ + Clam j * ℓ ψ ^ 2
  have U := upper h.Orb h.Upper h.Rad
  --> U : (molecule 6 3 nuclei).groundEnergy < Eup
  have pb (x) : |probe x| ≤ 6 := (abs_sum_le_sum_abs _ _).trans ((sum_le_sum (g := fun _ => (1:ℝ)) fun i _ => by simp; positivity).trans (by simp))
  have K (φ) (hφ : SM.IsState φ ∧ SM.groundWeight φ = 0) : SM.groundWeight (probe * φ) / (SM.energy φ - SM.groundEnergy + 0) ∈ Set.Icc 0 (FC^2) := by
    obtain ⟨m, v, w, o, p, m6, g0, g1, op, P⟩ := plane R rfl slow_probe pb ℓ lin NCert _ Ct Clam H hφ.1 hφ.2
    --> m v w o p : ℝ;  m6 : |m| ≤ 6;  g0 : 0 ≤ (molecule 6 3 nuclei).groundWeight (probe * φ)
    --> g1 : (molecule 6 3 nuclei).groundWeight (probe * φ) ≤ m ^ 2;  op : o ^ 2 + p ^ 2 ≤ 1
    --> P : ∀ j < NCert, ∀ (a b : ℝ), (Cons + Csos j) * (a ^ 2 + b ^ 2) ≤ a ^ 2 * (molecule 6 3 nuclei).groundEnergy + b ^ 2 * (molecule 6 3 nuclei).energy φ + Ct j * (a ^ 2 * v + 2 * a * b * m + b ^ 2 * w) + Clam j * (a * o + b * p) ^ 2
    have e0 : 0 ≤ SM.energy φ - SM.groundEnergy := sub_nonneg.2 (R.le_groundEnergy_iff_states.1 le_rfl φ hφ.1)
    rw [add_zero]; refine ⟨div_nonneg g0 e0, div_le_of_le_mul₀ e0 (sq_nonneg _) (g1.trans ?_)⟩
    --> ⊢ m ^ 2 ≤ FC ^ 2 * (SM.energy φ - SM.groundEnergy)
    rw [abs_le] at m6
    --> m6 : -6 ≤ m ∧ m ≤ 6
    have u (a b : ℝ) := mul_le_mul_of_nonneg_right U.le (by positivity : 0 ≤ a^2 + b^2)
    --> u : ∀ (a b : ℝ), (molecule 6 3 nuclei).groundEnergy * (a ^ 2 + b ^ 2) ≤ Eup * (a ^ 2 + b ^ 2)
    have A := fin2 h.Main (v := v) (w := w) (sqrt_nonneg (SM.energy φ - SM.groundEnergy)) m6.2 op fun j hj a b => by rw [sq_sqrt e0, Lj]; /-> j : ℕ;  hj : j < NCert;  a b : ℝ  ⊢ (Cons + Csos j - Eup) * (a ^ 2 + b ^ 2) ≤ b ^ 2 * (SM.energy φ - SM.groundEnergy) + Ct j * (a ^ 2 * v + 2 * a * b * m + b ^ 2 * w) + Clam j * (a * o + b * p) ^ 2 -/ linear_combination P j hj a b + u a b
    --> A : m ≤ FC * √(SM.energy φ - SM.groundEnergy)
    have B := fin2 h.Main (m := -m) (v := v) (w := w) (o := o) (p := -p) (sqrt_nonneg (SM.energy φ - SM.groundEnergy)) (by linarith) (by linarith) fun j hj a b => by rw [sq_sqrt e0, Lj]; /-> j : ℕ;  hj : j < NCert;  a b : ℝ  ⊢ (Cons + Csos j - Eup) * (a ^ 2 + b ^ 2) ≤ b ^ 2 * (SM.energy φ - SM.groundEnergy) + Ct j * (a ^ 2 * v + 2 * a * b * -m + b ^ 2 * w) + Clam j * (a * o + b * -p) ^ 2 -/ linear_combination P j hj a (-b) + u a b
    --> B : -m ≤ FC * √(SM.energy φ - SM.groundEnergy)
    have := sq_le_sq' (neg_le.1 B) A; /-> this : m ^ 2 ≤ (FC * √(SM.energy φ - SM.groundEnergy)) ^ 2 -/ rwa [mul_pow, sq_sqrt e0] at this
  exact ⟨mul_nonneg two_pos.le (Real.sSup_nonneg (Set.forall_mem_image.2 fun φ h => (K φ h).1)), mul_le_mul_of_nonneg_left (Real.sSup_le (Set.forall_mem_image.2 fun φ h => (K φ h).2) (sq_nonneg _)) two_pos.le⟩
end BH
end
theorem main : Facts → Claim (0) ∧ ¬Claim (2.44521) := fun h =>
  ⟨(BH.bounds h).1, not_le.2 ((BH.bounds h).2.trans_lt h.Main.1.2.2.2.2.2.2.2.2.2)⟩
end
```
